# Two isomers of BeLiNH: bounds proved in Lean

## Problem

I want rigorous lower and upper bounds on the ground-state energy of BeLiNH at a geometry A minus that at a geometry B, in hartree. A is the radical BeLiNH (SMILES [Li][N][BeH]). B is the cluster BeLiNH. The Hamiltonian is the nonrelativistic Coulomb one, with fixed point nuclei, and each energy includes their repulsion. The Lean file below gives their positions in bohr. Each energy is the infimum over states of every spin.

## Result

The exact value is between -63.2754 and 62.3926.

## The claim in Lean 4

```lean
import Mathlib

open MeasureTheory

abbrev Space := EuclideanSpace ℝ (Fin 3)

/-- `N` quantum particles: their masses, their potential energy, and a condition on their wave function. -/
structure Particles (N : ℕ) where
  mass : Fin N → ℝ
  potential : (Fin N → Space) → ℝ
  Allowed : ((Fin N → Space) → ℝ) → Prop

def Particles.IsState {N : ℕ} (S : Particles N) (ψ : (Fin N → Space) → ℝ) : Prop :=
  ContDiff ℝ (⊤ : ℕ∞) ψ ∧ HasCompactSupport ψ ∧ S.Allowed ψ ∧ ∫ x, ψ x ^ 2 = 1

noncomputable def kinetic {N : ℕ} (mass : Fin N → ℝ) (ψ : (Fin N → Space) → ℝ)
    (x : Fin N → Space) : ℝ :=
  ∑ i, ∑ k, fderiv ℝ ψ x (Pi.single i (EuclideanSpace.single k 1)) ^ 2 / (2 * mass i)

noncomputable def Particles.energy {N : ℕ} (S : Particles N) (ψ : (Fin N → Space) → ℝ) : ℝ :=
  ∫ x, (kinetic S.mass ψ x + S.potential x * ψ x ^ 2)

noncomputable def Particles.groundEnergy {N : ℕ} (S : Particles N) : ℝ :=
  sInf (S.energy '' {ψ | S.IsState ψ})

/-- The Pauli principle for electrons, of which the first `up` have spin up and the rest spin down. -/
def Pauli {N : ℕ} (up : ℕ) (ψ : (Fin N → Space) → ℝ) : Prop :=
  ∀ i j : Fin N, i ≠ j → (i.val < up ↔ j.val < up) → ∀ x, ψ (x ∘ Equiv.swap i j) = -ψ x

/-- The Coulomb energy of electrons at `x`, among nuclei given as (charge, position). -/
noncomputable def coulomb {N : ℕ} (nuclei : List (ℝ × Space)) (x : Fin N → Space) : ℝ :=
  ∑ i, ((∑ j ∈ Finset.Iio i, 1 / ‖x i - x j‖) - (nuclei.map fun n => n.1 / ‖x i - n.2‖).sum)

/-- The Coulomb repulsion of the nuclei, with each pair counted once. -/
noncomputable def nuclearRepulsion : List (ℝ × Space) → ℝ
  | [] => 0
  | n :: rest => (rest.map fun m => n.1 * m.1 / ‖n.2 - m.2‖).sum + nuclearRepulsion rest

/-- `N` electrons, `up` of them with spin up, among fixed nuclei. -/
noncomputable def molecule (N up : ℕ) (nuclei : List (ℝ × Space)) : Particles N where
  mass _ := 1
  potential x := coulomb nuclei x + nuclearRepulsion nuclei
  Allowed := Pauli up

/-- The same particles, with a further condition on their wave function. -/
def Particles.restrict {N : ℕ} (S : Particles N) (P : ((Fin N → Space) → ℝ) → Prop) : Particles N :=
  { S with Allowed := fun ψ => S.Allowed ψ ∧ P ψ }

/-- The same particles, with `V` added to their potential energy. -/
def Particles.perturb {N : ℕ} (S : Particles N) (V : (Fin N → Space) → ℝ) : Particles N :=
  { S with potential := fun x => S.potential x + V x }

/-- The energy levels, by the min-max principle. They are counted from 0, with multiplicity. -/
noncomputable def Particles.level {N : ℕ} (S : Particles N) (k : ℕ) : ℝ :=
  sInf {E | ∃ ψ : Fin (k + 1) → (Fin N → Space) → ℝ, ∀ c : Fin (k + 1) → ℝ, ∑ a, c a ^ 2 = 1 →
    S.IsState (∑ a, c a • ψ a) ∧ S.energy (∑ a, c a • ψ a) ≤ E}

noncomputable def mean {N : ℕ} (f ψ : (Fin N → Space) → ℝ) : ℝ :=
  ∫ x, f x * ψ x ^ 2

/-- The value of `A` in the ground state, or its least value if there are several: the lower limit of
`A ψ` as the energy of `ψ` tends to the lowest. -/
noncomputable def Particles.groundValue {N : ℕ} (S : Particles N) (A : ((Fin N → Space) → ℝ) → ℝ) : ℝ :=
  sSup {a | ∃ ε > 0, ∀ ψ, S.IsState ψ → S.energy ψ ≤ S.groundEnergy + ε → a ≤ A ψ}

noncomputable def geometryA : List (ℝ × Space) :=
  [(3, !₂[0, 0, 3.789]), (7, !₂[0, 0, 0.453]), (4, !₂[0, 0, -2.402]),
   (1, !₂[0, 0, -4.929])]

noncomputable def geometryB : List (ℝ × Space) :=
  [(3, !₂[-2.988, -0.993, 0]), (7, !₂[-0.025, 0.618, 0]), (4, !₂[2.278, -0.973, 0]),
   (1, !₂[0.03, 2.548, 0])]

noncomputable def quantity : ℝ :=
  (molecule 15 8 geometryA).groundEnergy
    - (molecule 15 8 geometryB).groundEnergy

def Claim (bound : ℝ) : Prop :=
  bound ≤ quantity
```

## Numerical facts

These assertions were checked in ball arithmetic. The proof assumes them, as the proposition `Facts` about exact real numbers, with their definitions in the namespace `Numerics`. A body of `...` stands for an array in the certificate.

```python
# Left out here: 62 repetitive lines, which define qm_gauss_derivative, qm_gauss_coefficient, qm_boys_down, qm_hermite_coulomb, qm_expansion, qm_product, qm_overlap, qm_slopes, qm_triple.

def ang(a: Real, b: Real, r: Real) -> Real:
    return pi/2*max(0,min(1,(r-a)/(b-a)))
def sw(a: Real, b: Real, r: Real) -> Real:
    return 0 if r<=a else 1 if b<=r else sin(ang(a,b,r))**2
def loc(a: Real, b: Real, l: Real, h: Real) -> Real:
    return (pi/2/(b-a))**2/2 if a<h and l<b else 0
def sof(m: Real, r: Real) -> Real:
    return 2*m/sqrt(pi)*boys(0,m**2*r**2)

def raA(i: Nat) -> Real: ...
def rbA(i: Nat) -> Real: ...
def mA() -> Real: ...
def eA() -> Real: ...
def qA(i: Nat) -> Real: ...
def pA(i: Nat,j: Nat) -> Real: ...
def gA(i: Nat,j: Nat) -> Real: ...
def zA(i: Nat) -> Real: ...
def cA(i: Nat,j: Nat) -> Real: ...
def CaA(i: Nat,j: Nat) -> Real: ...
def CbA(i: Nat,j: Nat) -> Real: ...
def ZA(a: Nat) -> Real:
    return (real(3) if a==0 else real(7) if a==1 else real(4) if a==2 else real(1))
def XA(a: Nat,k: Nat) -> Real:
    return ((real(0) if k==0 else real(0) if k==1 else real(3.789)) if a==0 else (real(0) if k==0 else real(0) if k==1 else real(0.453)) if a==1 else (real(0) if k==0 else real(0) if k==1 else real(-2.402)) if a==2 else (real(0) if k==0 else real(0) if k==1 else real(-4.929)))
@table(4,3,180)
def lsA(a: Nat,k: Nat,i: Nat) -> Real:
    return max(0,max(gA(k,i)-XA(a,k),XA(a,k)-gA(k,i+1)))**2
def lrA(a: Nat,i: Nat,j: Nat,k: Nat) -> Real:
    return sqrt(lsA(a,0,i)+lsA(a,1,j)+lsA(a,2,k))
@table(4,3,180)
def hsA(a: Nat,k: Nat,i: Nat) -> Real:
    return max(gA(k,i+1)-XA(a,k),XA(a,k)-gA(k,i))**2
def hrA(a: Nat,i: Nat,j: Nat,k: Nat) -> Real:
    return sqrt(hsA(a,0,i)+hsA(a,1,j)+hsA(a,2,k))
@table(8,3,180)
def ysA(a: Nat,k: Nat,i: Nat) -> Real:
    return max(gA(k,i+1)-pA(a,k),pA(a,k)-gA(k,i))**2
def yrA(a: Nat,i: Nat,j: Nat,k: Nat) -> Real:
    return sqrt(ysA(a,0,i)+ysA(a,1,j)+ysA(a,2,k))
assert 0<=mA() and 2.735<=eA() and all(raA(a)<rbA(a) and rbA(a)<1000 for a in range(4)) and all(0<=qA(a) for a in range(8)) and all(gA(k,0)+1000<XA(a,k) and XA(a,k)+1000<gA(k,180) for a in range(4) for k in range(3))
assert all((0<lrA(0,i,j,k) or 1<=sw(raA(3),rbA(3),lrA(3,i,j,k))*(1-sw(raA(0),rbA(0),hrA(0,i,j,k)))) and (0<lrA(1,i,j,k) or 1<=sw(raA(3),rbA(3),lrA(3,i,j,k))*sw(raA(0),rbA(0),lrA(0,i,j,k))*sw(raA(2),rbA(2),lrA(2,i,j,k))) and (0<lrA(2,i,j,k) or 1<=sw(raA(3),rbA(3),lrA(3,i,j,k))*sw(raA(0),rbA(0),lrA(0,i,j,k))*(1-sw(raA(2),rbA(2),hrA(2,i,j,k)))) and (0<lrA(3,i,j,k) or 1<=(1-sw(raA(3),rbA(3),hrA(3,i,j,k)))) and all(0<yrA(a,i,j,k) for a in range(8)) and ((1-sw(raA(3),rbA(3),lrA(3,i,j,k))*(1-sw(raA(0),rbA(0),hrA(0,i,j,k))))*3/lrA(0,i,j,k) if 0<lrA(0,i,j,k) else 0)+sw(raA(3),rbA(3),hrA(3,i,j,k))*(1-sw(raA(0),rbA(0),lrA(0,i,j,k)))*(9/8)+((1-sw(raA(3),rbA(3),lrA(3,i,j,k))*sw(raA(0),rbA(0),lrA(0,i,j,k))*sw(raA(2),rbA(2),lrA(2,i,j,k)))*7/lrA(1,i,j,k) if 0<lrA(1,i,j,k) else 0)+sw(raA(3),rbA(3),hrA(3,i,j,k))*sw(raA(0),rbA(0),hrA(0,i,j,k))*sw(raA(2),rbA(2),hrA(2,i,j,k))*(49/18)+((1-sw(raA(3),rbA(3),lrA(3,i,j,k))*sw(raA(0),rbA(0),lrA(0,i,j,k))*(1-sw(raA(2),rbA(2),hrA(2,i,j,k))))*4/lrA(2,i,j,k) if 0<lrA(2,i,j,k) else 0)+sw(raA(3),rbA(3),hrA(3,i,j,k))*sw(raA(0),rbA(0),hrA(0,i,j,k))*(1-sw(raA(2),rbA(2),lrA(2,i,j,k)))*(2)+((1-(1-sw(raA(3),rbA(3),hrA(3,i,j,k))))*1/lrA(3,i,j,k) if 0<lrA(3,i,j,k) else 0)+(1-sw(raA(3),rbA(3),lrA(3,i,j,k)))*(1/8)+loc(raA(0),rbA(0),lrA(0,i,j,k),hrA(0,i,j,k))+loc(raA(2),rbA(2),lrA(2,i,j,k),hrA(2,i,j,k))+loc(raA(3),rbA(3),lrA(3,i,j,k),hrA(3,i,j,k))<=eA()+sum(qA(a)*(erf(mA()*yrA(a,i,j,k))/yrA(a,i,j,k)) for a in range(8)) for i in range(180) for j in range(180) for k in range(180))
nrA=sum(ZA(a)*ZA(b)/sqrt(sum((XA(a,k)-XA(b,k))**2 for k in range(3))) for a in range(4) for b in range(a))
assert -140.2198<=nrA-15*(eA()+mA()/sqrt(pi))-sum(qA(a)*sof(mA(),sqrt((pA(a,0)-pA(b,0))**2+(pA(a,1)-pA(b,1))**2+(pA(a,2)-pA(b,2))**2))*qA(b) for a in range(8) for b in range(8))/2-2*45.14
@table(54,54)
def SA(p: Nat,q: Nat) -> Real:
    return prod(qm_overlap(zA(p),cA(p,k),0,zA(q),cA(q,k),0) for k in range(3))
@table(54,54)
def KA(p: Nat,q: Nat) -> Real:
    return qm_product(zA(p),cA(p,0),0,zA(q),cA(q,0),0,0)*qm_product(zA(p),cA(p,1),0,zA(q),cA(q,1),0,0)*qm_product(zA(p),cA(p,2),0,zA(q),cA(q,2),0,0)
@table(54,54)
def sA(p: Nat,q: Nat) -> Real:
    return zA(p)+zA(q)
@table(54,54,3)
def MA(p: Nat,q: Nat,k: Nat) -> Real:
    return (zA(p)*cA(p,k)+zA(q)*cA(q,k))/sA(p,q)
def VA(p: Nat,q: Nat,a: Nat) -> Real:
    return 2*pi/sA(p,q)*KA(p,q)*boys(0,sA(p,q)*((MA(p,q,0)-XA(a,0))**2+(MA(p,q,1)-XA(a,1))**2+(MA(p,q,2)-XA(a,2))**2))
def TA(p: Nat,q: Nat,k: Nat) -> Real:
    return prod((qm_slopes(zA(p),cA(p,j),0,zA(q),cA(q,j),0) if j==k else qm_overlap(zA(p),cA(p,j),0,zA(q),cA(q,j),0)) for j in range(3))
def HA(p: Nat,q: Nat) -> Real:
    return sum(TA(p,q,k) for k in range(3))/2-sum(ZA(a)*VA(p,q,a) for a in range(4))
def IA(p: Nat,q: Nat,r: Nat,s: Nat) -> Real:
    return 2*pi**2*sqrt(pi/(sA(p,q)+sA(r,s)))/(sA(p,q)*sA(r,s))*KA(p,q)*KA(r,s)*boys(0,sA(p,q)*sA(r,s)/(sA(p,q)+sA(r,s))*((MA(p,q,0)-MA(r,s,0))**2+(MA(p,q,1)-MA(r,s,1))**2+(MA(p,q,2)-MA(r,s,2))**2))
@table(8,8)
def WaA(i: Nat,j: Nat) -> Real:
    return sum(CaA(j,p)*sum(SA(p,q)*CaA(i,q) for q in range(54)) for p in range(54))-sum(WaA(k,j)*WaA(k,i)/WaA(k,k) for k in range(i))
@table(8,54)
def UaA(i: Nat,p: Nat) -> Real:
    return (CaA(i,p)-sum(WaA(k,i)/sqrt(WaA(k,k))*UaA(k,p) for k in range(i)))/sqrt(WaA(i,i))
@table(54,54)
def PaA(p: Nat,q: Nat) -> Real:
    return sum(UaA(i,p)*UaA(i,q) for i in range(8))
@table(7,7)
def WbA(i: Nat,j: Nat) -> Real:
    return sum(CbA(j,p)*sum(SA(p,q)*CbA(i,q) for q in range(54)) for p in range(54))-sum(WbA(k,j)*WbA(k,i)/WbA(k,k) for k in range(i))
@table(7,54)
def UbA(i: Nat,p: Nat) -> Real:
    return (CbA(i,p)-sum(WbA(k,i)/sqrt(WbA(k,k))*UbA(k,p) for k in range(i)))/sqrt(WbA(i,i))
@table(54,54)
def PbA(p: Nat,q: Nat) -> Real:
    return sum(UbA(i,p)*UbA(i,q) for i in range(7))
assert all(0<zA(p) for p in range(54)) and all(0<WaA(i,i) for i in range(8)) and all(0<WbA(i,i) for i in range(7)) and nrA+sum((PaA(p,q)+PbA(p,q))*HA(p,q) for p in range(54) for q in range(54))+sum(((PaA(p,q)+PbA(p,q))*(PaA(r,s)+PbA(r,s))-PaA(p,s)*PaA(q,r)-PbA(p,s)*PbA(q,r))*IA(p,q,r,s) for p in range(54) for q in range(54) for r in range(54) for s in range(54))/2<-77.0125

def raB(i: Nat) -> Real: ...
def rbB(i: Nat) -> Real: ...
def mB() -> Real: ...
def eB() -> Real: ...
def qB(i: Nat) -> Real: ...
def pB(i: Nat,j: Nat) -> Real: ...
def gB(i: Nat,j: Nat) -> Real: ...
def zB(i: Nat) -> Real: ...
def cB(i: Nat,j: Nat) -> Real: ...
def CaB(i: Nat,j: Nat) -> Real: ...
def CbB(i: Nat,j: Nat) -> Real: ...
def ZB(a: Nat) -> Real:
    return (real(3) if a==0 else real(7) if a==1 else real(4) if a==2 else real(1))
def XB(a: Nat,k: Nat) -> Real:
    return ((real(-2.988) if k==0 else real(-0.993) if k==1 else real(0)) if a==0 else (real(-0.025) if k==0 else real(0.618) if k==1 else real(0)) if a==1 else (real(2.278) if k==0 else real(-0.973) if k==1 else real(0)) if a==2 else (real(0.03) if k==0 else real(2.548) if k==1 else real(0)))
@table(4,3,180)
def lsB(a: Nat,k: Nat,i: Nat) -> Real:
    return max(0,max(gB(k,i)-XB(a,k),XB(a,k)-gB(k,i+1)))**2
def lrB(a: Nat,i: Nat,j: Nat,k: Nat) -> Real:
    return sqrt(lsB(a,0,i)+lsB(a,1,j)+lsB(a,2,k))
@table(4,3,180)
def hsB(a: Nat,k: Nat,i: Nat) -> Real:
    return max(gB(k,i+1)-XB(a,k),XB(a,k)-gB(k,i))**2
def hrB(a: Nat,i: Nat,j: Nat,k: Nat) -> Real:
    return sqrt(hsB(a,0,i)+hsB(a,1,j)+hsB(a,2,k))
@table(8,3,180)
def ysB(a: Nat,k: Nat,i: Nat) -> Real:
    return max(gB(k,i+1)-pB(a,k),pB(a,k)-gB(k,i))**2
def yrB(a: Nat,i: Nat,j: Nat,k: Nat) -> Real:
    return sqrt(ysB(a,0,i)+ysB(a,1,j)+ysB(a,2,k))
assert 0<=mB() and 2.735<=eB() and all(raB(a)<rbB(a) and rbB(a)<1000 for a in range(4)) and all(0<=qB(a) for a in range(8)) and all(gB(k,0)+1000<XB(a,k) and XB(a,k)+1000<gB(k,180) for a in range(4) for k in range(3))
assert all((0<lrB(0,i,j,k) or 1<=sw(raB(3),rbB(3),lrB(3,i,j,k))*(1-sw(raB(0),rbB(0),hrB(0,i,j,k)))) and (0<lrB(1,i,j,k) or 1<=sw(raB(3),rbB(3),lrB(3,i,j,k))*sw(raB(0),rbB(0),lrB(0,i,j,k))*sw(raB(2),rbB(2),lrB(2,i,j,k))) and (0<lrB(2,i,j,k) or 1<=sw(raB(3),rbB(3),lrB(3,i,j,k))*sw(raB(0),rbB(0),lrB(0,i,j,k))*(1-sw(raB(2),rbB(2),hrB(2,i,j,k)))) and (0<lrB(3,i,j,k) or 1<=(1-sw(raB(3),rbB(3),hrB(3,i,j,k)))) and all(0<yrB(a,i,j,k) for a in range(8)) and ((1-sw(raB(3),rbB(3),lrB(3,i,j,k))*(1-sw(raB(0),rbB(0),hrB(0,i,j,k))))*3/lrB(0,i,j,k) if 0<lrB(0,i,j,k) else 0)+sw(raB(3),rbB(3),hrB(3,i,j,k))*(1-sw(raB(0),rbB(0),lrB(0,i,j,k)))*(9/8)+((1-sw(raB(3),rbB(3),lrB(3,i,j,k))*sw(raB(0),rbB(0),lrB(0,i,j,k))*sw(raB(2),rbB(2),lrB(2,i,j,k)))*7/lrB(1,i,j,k) if 0<lrB(1,i,j,k) else 0)+sw(raB(3),rbB(3),hrB(3,i,j,k))*sw(raB(0),rbB(0),hrB(0,i,j,k))*sw(raB(2),rbB(2),hrB(2,i,j,k))*(49/18)+((1-sw(raB(3),rbB(3),lrB(3,i,j,k))*sw(raB(0),rbB(0),lrB(0,i,j,k))*(1-sw(raB(2),rbB(2),hrB(2,i,j,k))))*4/lrB(2,i,j,k) if 0<lrB(2,i,j,k) else 0)+sw(raB(3),rbB(3),hrB(3,i,j,k))*sw(raB(0),rbB(0),hrB(0,i,j,k))*(1-sw(raB(2),rbB(2),lrB(2,i,j,k)))*(2)+((1-(1-sw(raB(3),rbB(3),hrB(3,i,j,k))))*1/lrB(3,i,j,k) if 0<lrB(3,i,j,k) else 0)+(1-sw(raB(3),rbB(3),lrB(3,i,j,k)))*(1/8)+loc(raB(0),rbB(0),lrB(0,i,j,k),hrB(0,i,j,k))+loc(raB(2),rbB(2),lrB(2,i,j,k),hrB(2,i,j,k))+loc(raB(3),rbB(3),lrB(3,i,j,k),hrB(3,i,j,k))<=eB()+sum(qB(a)*(erf(mB()*yrB(a,i,j,k))/yrB(a,i,j,k)) for a in range(8)) for i in range(180) for j in range(180) for k in range(180))
nrB=sum(ZB(a)*ZB(b)/sqrt(sum((XB(a,k)-XB(b,k))**2 for k in range(3))) for a in range(4) for b in range(a))
assert -139.4051<=nrB-15*(eB()+mB()/sqrt(pi))-sum(qB(a)*sof(mB(),sqrt((pB(a,0)-pB(b,0))**2+(pB(a,1)-pB(b,1))**2+(pB(a,2)-pB(b,2))**2))*qB(b) for a in range(8) for b in range(8))/2-2*45.14
@table(54,54)
def SB(p: Nat,q: Nat) -> Real:
    return prod(qm_overlap(zB(p),cB(p,k),0,zB(q),cB(q,k),0) for k in range(3))
@table(54,54)
def KB(p: Nat,q: Nat) -> Real:
    return qm_product(zB(p),cB(p,0),0,zB(q),cB(q,0),0,0)*qm_product(zB(p),cB(p,1),0,zB(q),cB(q,1),0,0)*qm_product(zB(p),cB(p,2),0,zB(q),cB(q,2),0,0)
@table(54,54)
def sB(p: Nat,q: Nat) -> Real:
    return zB(p)+zB(q)
@table(54,54,3)
def MB(p: Nat,q: Nat,k: Nat) -> Real:
    return (zB(p)*cB(p,k)+zB(q)*cB(q,k))/sB(p,q)
def VB(p: Nat,q: Nat,a: Nat) -> Real:
    return 2*pi/sB(p,q)*KB(p,q)*boys(0,sB(p,q)*((MB(p,q,0)-XB(a,0))**2+(MB(p,q,1)-XB(a,1))**2+(MB(p,q,2)-XB(a,2))**2))
def TB(p: Nat,q: Nat,k: Nat) -> Real:
    return prod((qm_slopes(zB(p),cB(p,j),0,zB(q),cB(q,j),0) if j==k else qm_overlap(zB(p),cB(p,j),0,zB(q),cB(q,j),0)) for j in range(3))
def HB(p: Nat,q: Nat) -> Real:
    return sum(TB(p,q,k) for k in range(3))/2-sum(ZB(a)*VB(p,q,a) for a in range(4))
def IB(p: Nat,q: Nat,r: Nat,s: Nat) -> Real:
    return 2*pi**2*sqrt(pi/(sB(p,q)+sB(r,s)))/(sB(p,q)*sB(r,s))*KB(p,q)*KB(r,s)*boys(0,sB(p,q)*sB(r,s)/(sB(p,q)+sB(r,s))*((MB(p,q,0)-MB(r,s,0))**2+(MB(p,q,1)-MB(r,s,1))**2+(MB(p,q,2)-MB(r,s,2))**2))
@table(8,8)
def WaB(i: Nat,j: Nat) -> Real:
    return sum(CaB(j,p)*sum(SB(p,q)*CaB(i,q) for q in range(54)) for p in range(54))-sum(WaB(k,j)*WaB(k,i)/WaB(k,k) for k in range(i))
@table(8,54)
def UaB(i: Nat,p: Nat) -> Real:
    return (CaB(i,p)-sum(WaB(k,i)/sqrt(WaB(k,k))*UaB(k,p) for k in range(i)))/sqrt(WaB(i,i))
@table(54,54)
def PaB(p: Nat,q: Nat) -> Real:
    return sum(UaB(i,p)*UaB(i,q) for i in range(8))
@table(7,7)
def WbB(i: Nat,j: Nat) -> Real:
    return sum(CbB(j,p)*sum(SB(p,q)*CbB(i,q) for q in range(54)) for p in range(54))-sum(WbB(k,j)*WbB(k,i)/WbB(k,k) for k in range(i))
@table(7,54)
def UbB(i: Nat,p: Nat) -> Real:
    return (CbB(i,p)-sum(WbB(k,i)/sqrt(WbB(k,k))*UbB(k,p) for k in range(i)))/sqrt(WbB(i,i))
@table(54,54)
def PbB(p: Nat,q: Nat) -> Real:
    return sum(UbB(i,p)*UbB(i,q) for i in range(7))
assert all(0<zB(p) for p in range(54)) and all(0<WaB(i,i) for i in range(8)) and all(0<WbB(i,i) for i in range(7)) and nrB+sum((PaB(p,q)+PbB(p,q))*HB(p,q) for p in range(54) for q in range(54))+sum(((PaB(p,q)+PbB(p,q))*(PaB(r,s)+PbB(r,s))-PaB(p,s)*PaB(q,r)-PbB(p,s)*PbB(q,r))*IB(p,q,r,s) for p in range(54) for q in range(54) for r in range(54) for s in range(54))/2<-76.9444
```

The certificate's arrays, by value or by size: raA = [0.12000042803128608, 0.2000008430147146, 0.12000008132676651, 0.12000087522862182]; rbA = [3.16723185001665, 1.4000002618640157, 2.7283194877292014, 2.420000482988444]; mA = 0.7719925754671023; eA = 3.176321623193338; qA: 8; pA: 8 × 3; gA: 3 × 181; zA: 54; cA: 54 × 3; CaA: 8 × 54; CbA: 7 × 54; raB = [0.12000042802462134, 0.2000008430147146, 0.1200000813236913, 0.12000087522917977]; rbB = [3.200000941706156, 1.4000002618640157, 2.750000012101416, 1.5510531113213526]; mB = 0.8505898527615996; eB = 3.076176258463957; qB: 8; pB: 8 × 3; gB: 3 × 181; zB: 54; cB: 54 × 3; CaB: 8 × 54; CbB: 7 × 54.

## Proof

Comments that start with `-->` or `/->` are Lean's own output: what is new in the first goal and its hypotheses before the next tactic, apart from very long entries. In them, … is a subterm that hasn't changed since that goal or hypothesis was last shown.

```lean
-- Left out here: 1280 repetitive declarations (Config, unit, unitOf, …, orbitals_of_gramSchmidt).
section
section
open QM Numerics Real Finset
def Good (v : Space → ℝ) (t : ℝ) : Prop := Weight v ∧ ∃ (ι : Type) (s : Finset ι) (w : ι → ℝ) (f : ι → Space → ℝ),
 (∀ a∈s, Rapid (f a)) ∧ (∀ a∈s, 0 ≤ w a) ∧ (∑ a∈s, w a*∫ y, f a y^2) ≤ t ∧ ∀ u, Test u → 0 ≤ form₁ v u u+∑ a∈s, w a*(∫ y, f a y*u y)^2
lemma atom (Z e t : ℝ) (n : ℕ) (c : Space) (hZ : 0<Z) (he : bohrLevel Z n = -e)
 (ht : ∑ q∈hydrogenShells n, (bohrLevel Z n-bohrLevel Z (q.2.2+q.1)) ≤ t) : Good (fun x => -Z/‖x-c‖+e) t := by
 refine ⟨by fun_prop,_,hydrogenShells n,fun q => bohrLevel Z n-bohrLevel Z (q.2.2+q.1),fun q x => hydrogenState Z q (x-c),?_,?_,?_,?_⟩
 --> ⊢ ∀ a ∈ hydrogenShells n, Rapid ((fun q x => hydrogenState Z q (x - c)) a)
 · intro q h
   --> q : ℕ × ℤ × ℕ;  h : q ∈ hydrogenShells n  ⊢ Rapid ((fun q x => hydrogenState Z q (x - c)) q)
   have := trial_hydrogenState hZ h
   --> this : Trial (hydrogenState Z q)
   exact Trial.rapid (by fun_prop)
 --> ⊢ ∀ a ∈ hydrogenShells n, 0 ≤ (fun q => bohrLevel Z n - bohrLevel Z (q.2.2 + q.1)) a
 · intro q h
   --> q : ℕ × ℤ × ℕ;  h : q ∈ hydrogenShells n
   --> ⊢ 0 ≤ (fun q => bohrLevel Z n - bohrLevel Z (q.2.2 + q.1)) q
   have : (q.2.2+q.1:ℕ) ≤ n := (mem_filter.1 h).2.2.le
   simp only [bohrLevel,sub_nonneg]; /-> ⊢ -(Z / (↑(q.2.2 + q.1) + 1)) ^ 2 / 2 ≤ -(Z / (↑n + 1)) ^ 2 / 2 -/ gcongr
 --> ⊢ ∑ a ∈ hydrogenShells n, (fun q => bohrLevel Z n - bohrLevel Z (q.2.2 + q.1)) a * ∫ (y : Space), (fun q x => hydrogenState Z q (x - c)) a y ^ 2 ≤ t
 · refine (sum_congr rfl fun q h => ?_).trans_le ht
   --> q : ℕ × ℤ × ℕ;  h : q ∈ hydrogenShells n
   --> ⊢ … q * ∫ (y : Space), … q y ^ 2 = bohrLevel Z n - bohrLevel Z (q.2.2 + q.1)
   simp only [sq]
   --> ⊢ (bohrLevel Z n - bohrLevel Z (q.2.2 + q.1)) * ∫ (y : Space), hydrogenState Z q (y - c) * hydrogenState Z q (y - c) = …
   rw [integral_sub_right_eq_self (fun x => hydrogenState Z q x*hydrogenState Z q x),hydrogenState_orthonormal hZ h h]; /-> ⊢ (… * if q = q then 1 else 0) = … -/ simp
 --> ⊢ ∀ (u : Space → ℝ), Test u → 0 ≤ form₁ (fun x => -Z / ‖x - c‖ + e) u u + ∑ a ∈ hydrogenShells n, (fun q => bohrLevel Z n - bohrLevel Z (q.2.2 + q.1)) a * (∫ (y : Space), (fun q x => hydrogenState Z q (x - c)) a y * u y) ^ 2
 · intro u hu
   --> u : Space → ℝ;  hu : Test u
   have := hydrogen_shells hZ c n hu
   --> this : (bohrLevel Z n * ∫ (x : Space), u x ^ 2) - ∑ q ∈ hydrogenShells n, (bohrLevel Z n - bohrLevel Z (q.2.2 + q.1)) * (∫ (x : Space), hydrogenState Z q (x - c) * u x) ^ 2 ≤ form₁ (fun x => -Z / ‖x - c‖) u u
   have k : form₁ (fun x => -Z/‖x-c‖+e) u u=form₁ (fun x => -Z/‖x-c‖) u u+e*∫ x,u x^2 := by
    rw [form₁_self (by fun_prop) hu.trial,form₁_self (by fun_prop) hu.trial]
    --> ⊢ (∫ (x : Space), gradSq u x) / 2 + ∫ (x : Space), (-Z / ‖x - c‖ + e) * u x ^ 2 = ((∫ (x : Space), gradSq u x) / 2 + ∫ (x : Space), -Z / ‖x - c‖ * u x ^ 2) + e * ∫ (x : Space), u x ^ 2
    simp only [add_mul]
    --> ⊢ (∫ (x : Space), gradSq u x) / 2 + ∫ (x : Space), -Z / ‖x - c‖ * u x ^ 2 + e * u x ^ 2 = …
    rw [integral_add (by fun_prop) (by fun_prop),integral_const_mul]; /-> ⊢ (∫ (x : Space), gradSq u x) / 2 + ((∫ (a : Space), -Z / ‖a - c‖ * u a ^ 2) + e * ∫ (a : Space), u a ^ 2) = … -/ ring
   simp only [he] at *; /-> he : True;  ht : ∑ x ∈ hydrogenShells n, (-e - bohrLevel Z (x.2.2 + x.1)) ≤ t;  this : (-e * ∫ (x : Space), u x ^ 2) - ∑ x ∈ hydrogenShells n, (-e - bohrLevel Z (x.2.2 + x.1)) * (∫ (x_1 : Space), hydrogenState Z x (x_1 - c) * u x_1) ^ 2 ≤ form₁ (fun x => -Z / ‖x - c‖) u u  ⊢ 0 ≤ … + ∑ x ∈ hydrogenShells n, (-e - bohrLevel Z (x.2.2 + x.1)) * (∫ (y : Space), hydrogenState Z x (y - c) * u y) ^ 2 -/ linarith
lemma Good.mono {v w t} (h : Good v t) (hw : Weight w) (l : ∀ᵐ x, v x ≤ w x) : Good w t := by
 obtain ⟨hv,ι,s,a,f,A,B,C,D⟩ := h
 --> hv : Weight v;  ι : Type;  s : Finset ι;  a : ι → ℝ;  f : ι → Space → ℝ;  A : ∀ a ∈ s, Rapid (f a)
 --> B : ∀ a_1 ∈ s, 0 ≤ a a_1;  C : ∑ a_1 ∈ s, a a_1 * ∫ (y : Space), f a_1 y ^ 2 ≤ t
 --> D : ∀ (u : Space → ℝ), Test u → 0 ≤ form₁ v u u + ∑ a_2 ∈ s, a a_2 * (∫ (y : Space), f a_2 y * u y) ^ 2
 refine ⟨hw,ι,s,a,f,A,B,C,fun u hu => (D u hu).trans ?_⟩
 --> u : Space → ℝ;  hu : Test u
 --> ⊢ form₁ v u u + ∑ a_1 ∈ s, a a_1 * (∫ (y : Space), f a_1 y * u y) ^ 2 ≤ form₁ w u u + ∑ a_1 ∈ s, a a_1 * (∫ (y : Space), f a_1 y * u y) ^ 2
 rw [form₁_self hv hu.trial,form₁_self hw hu.trial]
 --> ⊢ ((∫ (x : Space), gradSq u x) / 2 + ∫ (x : Space), v x * u x ^ 2) + … ≤ ((∫ (x : Space), gradSq u x) / 2 + ∫ (x : Space), w x * u x ^ 2) + …
 have : ∫ x,v x*u x^2  ≤  ∫ x,w x*u x^2 := integral_mono_ae (by fun_prop) (by fun_prop) (l.mono fun x h => mul_le_mul_of_nonneg_right h (sq_nonneg _))
 linarith
lemma Good.glue {v w s t} (h : Good v s) (k : Good w t) {a : Space → ℝ} (ha : Tempered a) :
 Good (fun x => cos (a x)^2*v x+sin (a x)^2*w x+gradSq a x/2) (s+t) := by
 obtain ⟨hv,ι,I,p,f,A,B,C,D⟩ := h
 --> hv : Weight v;  ι : Type;  I : Finset ι;  p : ι → ℝ;  f : ι → Space → ℝ;  A : ∀ a ∈ I, Rapid (f a)
 --> B : ∀ a ∈ I, 0 ≤ p a;  C : ∑ a ∈ I, p a * ∫ (y : Space), f a y ^ 2 ≤ s
 --> D : ∀ (u : Space → ℝ), Test u → 0 ≤ form₁ v u u + ∑ a ∈ I, p a * (∫ (y : Space), f a y * u y) ^ 2
 obtain ⟨hw,κ,J,q,g,A',B',C',D'⟩ := k
 --> hw : Weight w;  κ : Type;  J : Finset κ;  q : κ → ℝ;  g : κ → Space → ℝ;  A' : ∀ a ∈ J, Rapid (g a)
 --> B' : ∀ a ∈ J, 0 ≤ q a;  C' : ∑ a ∈ J, q a * ∫ (y : Space), g a y ^ 2 ≤ t
 --> D' : ∀ (u : Space → ℝ), Test u → 0 ≤ form₁ w u u + ∑ a ∈ J, q a * (∫ (y : Space), g a y * u y) ^ 2
 have L (c f : Space → ℝ) (hc : Tempered c) (hf : Rapid f) (h : ∀ x,c x^2 ≤ 1) : ∫ x,(f x*c x)^2  ≤  ∫ x,f x^2 :=
  integral_mono (by fun_prop) (by fun_prop) fun x => by nlinarith [h x,sq_nonneg (f x)]
 refine ⟨by fun_prop,_,I.disjSum J,Sum.elim p q,Sum.elim (fun i x => f i x*cos (a x)) (fun i x => g i x*sin (a x)),?_,?_,?_,?_⟩
 --> ⊢ ∀ a_1 ∈ I.disjSum J, Rapid (Sum.elim (fun i x => f i x * cos (a x)) (fun i x => g i x * sin (a x)) a_1)
 · rintro (i|i) h <;> simp at h ⊢
   --> i : ι;  h : i ∈ I  ⊢ Rapid fun x => f i x * cos (a x)
   · have := A i h; /-> this : Rapid (f i) -/ fun_prop
   --> i : κ;  h : i ∈ J  ⊢ Rapid fun x => g i x * sin (a x)
   · have := A' i h; /-> this : Rapid (g i) -/ fun_prop
 --> ⊢ ∀ a ∈ I.disjSum J, 0 ≤ Sum.elim p q a
 · rintro (i|i) h <;> simp at h
   --> i : ι;  h : i ∈ I  ⊢ 0 ≤ Sum.elim p q (Sum.inl i)
   exacts [B i h,B' i h]
 --> ⊢ ∑ a_1 ∈ I.disjSum J, Sum.elim p q a_1 * ∫ (y : Space), Sum.elim (fun i x => f i x * cos (a x)) (fun i x => g i x * sin (a x)) a_1 y ^ 2 ≤ s + t
 · rw [sum_disjSum]
   --> ⊢ (∑ x ∈ I, Sum.elim p q (Sum.inl x) * ∫ (y : Space), Sum.elim (fun i x => f i x * cos (a x)) (fun i x => g i x * sin (a x)) (Sum.inl x) y ^ 2) + ∑ x ∈ J, Sum.elim p q (Sum.inr x) * ∫ (y : Space), Sum.elim (fun i x => f i x * cos (a x)) (fun i x => g i x * sin (a x)) (Sum.inr x) y ^ 2 ≤ s + t
   exact add_le_add ((sum_le_sum fun i h => mul_le_mul_of_nonneg_left (L (fun x => cos (a x)) _ (by fun_prop) (A i h) fun _ => cos_sq_le_one _) (B i h)).trans C) ((sum_le_sum fun i h => mul_le_mul_of_nonneg_left (L (fun x => sin (a x)) _ (by fun_prop) (A' i h) fun _ => sin_sq_le_one _) (B' i h)).trans C')
 --> ⊢ ∀ (u : Space → ℝ), Test u → 0 ≤ form₁ … u u + ∑ a_2 ∈ I.disjSum J, Sum.elim p q a_2 * (∫ (y : Space), Sum.elim (fun i x => f i x * cos (a x)) (fun i x => g i x * sin (a x)) a_2 y * u y) ^ 2
 intro u hu
 --> u : Space → ℝ;  hu : Test u
 --> ⊢ 0 ≤ … + ∑ a_1 ∈ I.disjSum J, Sum.elim p q a_1 * (∫ (y : Space), Sum.elim (fun i x => f i x * cos (a x)) (fun i x => g i x * sin (a x)) a_1 y * u y) ^ 2
 have hu := hu.trial
 --> hu : Trial u
 have c : Trial fun x => cos (a x)*u x := hu.tempered_mul (by fun_prop)
 have d : Trial fun x => sin (a x)*u x := hu.tempered_mul (by fun_prop)
 have X := c.le_form₁ (e:=0) (c:=p) hv (fun i h => (A i h).weight) (fun u h => by linarith [D u h])
 --> X : (0 * ∫ (x : Space), (cos (a x) * u x) ^ 2) - ∑ a_1 ∈ I, p a_1 * (∫ (x : Space), f a_1 x * (cos (a x) * u x)) ^ 2 ≤ form₁ v (fun x => cos (a x) * u x) fun x => cos (a x) * u x
 have Y := d.le_form₁ (e:=0) (c:=q) hw (fun i h => (A' i h).weight) (fun u h => by linarith [D' u h])
 --> Y : (0 * ∫ (x : Space), (sin (a x) * u x) ^ 2) - ∑ a_1 ∈ J, q a_1 * (∫ (x : Space), g a_1 x * (sin (a x) * u x)) ^ 2 ≤ form₁ w (fun x => sin (a x) * u x) fun x => sin (a x) * u x
 have : form₁ (fun x => cos (a x)^2*v x+sin (a x)^2*w x+gradSq a x/2) u u = form₁ v (fun x => cos (a x)*u x) (fun x => cos (a x)*u x)+form₁ w (fun x => sin (a x)*u x) (fun x => sin (a x)*u x) := by
  have K {v u : Space → ℝ} (h : Weight v) (k : Trial u) : Integrable fun x => ∑ k, pd (unit k) u x*pd (unit k) u x/2+v x*(u x*u x) := by fun_prop
  unfold form₁
  rw [←integral_add (K hv c) (K hw d)]
  --> ⊢ ∫ (x : Space), ∑ k, pd (unit k) u x * pd (unit k) u x / 2 + … x * (u x * u x) = ∫ (a_1 : Space), ∑ k, pd (unit k) (fun x => cos (a x) * u x) a_1 * pd (unit k) (fun x => cos (a x) * u x) a_1 / 2 + v a_1 * (cos (a a_1) * u a_1 * (cos (a a_1) * u a_1)) + (∑ k, pd (unit k) (fun x => sin (a x) * u x) a_1 * pd (unit k) (fun x => sin (a x) * u x) a_1 / 2 + w a_1 * (sin (a a_1) * u a_1 * (sin (a a_1) * u a_1)))
  apply integral_congr_ae
  --> ⊢ (fun a_1 => ∑ k, pd (unit k) u a_1 * pd (unit k) u a_1 / 2 + … a_1 * (u a_1 * u a_1)) =ᵐ[volume] fun a_1 => …
  filter_upwards [ha.ae_differentiableAt,hu.ae_differentiableAt] with x h k
  --> x : Space;  h : DifferentiableAt ℝ a x;  k : DifferentiableAt ℝ u x
  --> ⊢ ∑ k, pd (unit k) u x * pd (unit k) u x / 2 + (… + gradSq a x / 2) * (u x * u x) = ∑ k, pd (unit k) (fun x => cos (a x) * u x) x * pd (unit k) (fun x => cos (a x) * u x) x / 2 + v x * (cos (a x) * u x * (cos (a x) * u x)) + (∑ k, pd (unit k) (fun x => sin (a x) * u x) x * pd (unit k) (fun x => sin (a x) * u x) x / 2 + w x * (sin (a x) * u x * (sin (a x) * u x)))
  simp only [pd_mul h.cos k,pd_mul h.sin k,pd_comp (hasDerivAt_cos _) h,pd_comp (hasDerivAt_sin _) h,gradSq,Fin.sum_univ_three]
  have := sin_sq_add_cos_sq (a x)
  --> this : sin (a x) ^ 2 + cos (a x) ^ 2 = 1  ⊢ (long)
  clear * - this
  grind
 simp only [sum_disjSum,Sum.elim_inl,Sum.elim_inr,mul_assoc]
 --> ⊢ 0 ≤ … + (∑ x ∈ I, p x * (∫ (y : Space), f x y * (cos (a y) * u y)) ^ 2 + ∑ x ∈ J, q x * (∫ (y : Space), g x y * (sin (a y) * u y)) ^ 2)
 linarith
lemma sw_eq {a b : ℝ} (h : a<b) (r) : sw a b r=sin (ang a b r)^2 := by
 have p := sub_pos.2 h
 --> p : 0 < b - a
 unfold sw
 --> ⊢ (if r ≤ a then 0 else if b ≤ r then 1 else sin (ang a b r) ^ 2) = sin (ang a b r) ^ 2
 split_ifs with k l
 --> k : r ≤ a  ⊢ 0 = sin (ang a b r) ^ 2
 · have : (r-a)/(b-a) ≤ 0 := by rw [div_le_iff₀ p]; /-> ⊢ r - a ≤ 0 * (b - a) -/ linarith
   simp [ang,this]
 --> k : ¬r ≤ a;  l : b ≤ r  ⊢ 1 = sin (ang a b r) ^ 2
 · have : 1 ≤ (r-a)/(b-a) := by rw [le_div_iff₀ p]; /-> ⊢ 1 * (b - a) ≤ r - a -/ linarith
   simp [ang,this]
 --> k : ¬r ≤ a;  l : ¬b ≤ r  ⊢ sin (ang a b r) ^ 2 = sin (ang a b r) ^ 2
 · rfl
lemma sw_mono {a b r s : ℝ} (h : a<b) (k : r ≤ s) : sw a b r ≤ sw a b s := by
 have p := sub_pos.2 h
 --> p : 0 < b - a
 have A : 0 ≤ ang a b r := by unfold ang; /-> ⊢ 0 ≤ π / 2 * max 0 (min 1 ((r - a) / (b - a))) -/ positivity
 have B : ang a b r ≤ ang a b s := by unfold ang; /-> ⊢ π / 2 * max 0 (min 1 ((r - a) / (b - a))) ≤ π / 2 * max 0 (min 1 ((s - a) / (b - a))) -/ gcongr
 have C : ang a b s ≤ π/2 := mul_le_of_le_one_right (by positivity) (by simp)
 rw [sw_eq h,sw_eq h]
 --> ⊢ sin (ang a b r) ^ 2 ≤ sin (ang a b s) ^ 2
 exact pow_le_pow_left₀ (sin_nonneg_of_nonneg_of_le_pi A (by linarith)) (sin_le_sin_of_le_of_le_pi_div_two (by linarith) C B) 2
lemma dang {a b r : ℝ} (h : a<b) (A : r≠a) (B : r≠b) : ∃ d, HasDerivAt (ang a b) d r ∧ d^2/2 ≤ loc a b r r := by
 have p := sub_pos.2 h
 --> p : 0 < b - a
 have z : (0:ℝ)^2/2 ≤ loc a b r r := by norm_num [loc]; /-> ⊢ 0 ≤ if a < r ∧ r < b then (π / 2 / (b - a)) ^ 2 / 2 else 0 -/ split_ifs <;> positivity
 rcases lt_or_gt_of_ne A with A|A
 --> A : r < a
 · refine ⟨0,(hasDerivAt_const r 0).congr_of_eventuallyEq ?_,z⟩
   --> ⊢ ang a b =ᶠ[nhds r] fun x => 0
   filter_upwards [gt_mem_nhds A] with r k
   --> A✝ : r✝ ≠ a;  B : r✝ ≠ b;  z : 0 ^ 2 / 2 ≤ loc a b r✝ r✝;  A : r✝ < a;  k : r < a  ⊢ ang a b r = 0
   have : (r-a)/(b-a) ≤ 0 := by rw [div_le_iff₀ p]; linarith
   simp [ang,this]
 --> A : a < r
 rcases lt_or_gt_of_ne B with B|B
 --> B : r < b
 · refine ⟨_,((((hasDerivAt_id r).sub_const a).div_const (b-a)).const_mul (π/2)).congr_of_eventuallyEq ?_,by simp [loc,A,B,div_eq_mul_inv]⟩
   --> ⊢ ang a b =ᶠ[nhds r] fun y => π / 2 * ((id y - a) / (b - a))
   filter_upwards [lt_mem_nhds A,gt_mem_nhds B] with r k l
   --> A✝ : r✝ ≠ a;  B✝ : r✝ ≠ b;  z : 0 ^ 2 / 2 ≤ loc a b r✝ r✝;  A : a < r✝;  B : r✝ < b;  k : a < r
   --> l : r < b  ⊢ ang a b r = π / 2 * ((id r - a) / (b - a))
   unfold ang
   --> ⊢ π / 2 * max 0 (min 1 ((r - a) / (b - a))) = π / 2 * ((id r - a) / (b - a))
   rw [min_eq_right (by rw [div_le_iff₀ p]; linarith),max_eq_right (by rw [le_div_iff₀ p]; linarith)]; /-> ⊢ π / 2 * ((r - a) / (b - a)) = π / 2 * ((id r - a) / (b - a)) -/ rfl
 --> B : b < r
 · refine ⟨0,(hasDerivAt_const r (π/2)).congr_of_eventuallyEq ?_,z⟩
   --> ⊢ ang a b =ᶠ[nhds r] fun x => π / 2
   filter_upwards [lt_mem_nhds B] with r k
   --> A✝ : r✝ ≠ a;  B✝ : r✝ ≠ b;  z : 0 ^ 2 / 2 ≤ loc a b r✝ r✝;  A : a < r✝;  B : b < r✝;  k : b < r
   --> ⊢ ang a b r = π / 2
   have : 1 ≤ (r-a)/(b-a) := by rw [le_div_iff₀ p]; linarith
   simp [ang,this]
def Up (v : Space → ℝ) (t : ℝ) := ∃ w, Good w t ∧ ∀ᵐ x,w x ≤ v x
lemma Good.ball {v w s t} (h : Good v s) (k : Up w t) (c : Space) {a b : ℝ} (l : a<b) :
 Up (fun x => (1-sw a b ‖x-c‖)*v x+sw a b ‖x-c‖*w x+loc a b ‖x-c‖ ‖x-c‖) (s+t) := by
 obtain ⟨w',k,e⟩ := k
 --> w' : Space → ℝ;  k : Good w' t;  e : ∀ᵐ (x : Space), w' x ≤ w x
 refine ⟨_,h.glue k (a:=fun x => ang a b ‖x-c‖) (by unfold ang; fun_prop),?_⟩
 --> ⊢ ∀ᵐ (x : Space), cos (ang a b ‖x - c‖) ^ 2 * v x + sin (ang a b ‖x - c‖) ^ 2 * w' x + gradSq (fun x => ang a b ‖x - c‖) x / 2 ≤ … x
 have N (r : ℝ) : ∀ᵐ x : Space, ‖x-c‖≠r := by
  simpa using measure_eq_zero_iff_ae_notMem.1 (Measure.addHaar_sphere volume c r)
 filter_upwards [e,N a,N b,N 0] with x e A B C
 --> x : Space;  e : w' x ≤ w x;  A : ‖x - c‖ ≠ a;  B : ‖x - c‖ ≠ b;  C : ‖x - c‖ ≠ 0
 --> ⊢ cos (ang a b ‖x - c‖) ^ 2 * v x + sin (ang a b ‖x - c‖) ^ 2 * w' x + gradSq (fun x => ang a b ‖x - c‖) x / 2 ≤ (1 - sw a b ‖x - c‖) * v x + sw a b ‖x - c‖ * w x + loc a b ‖x - c‖ ‖x - c‖
 obtain ⟨d,D,E⟩ := dang l A B
 --> d : ℝ;  D : HasDerivAt (ang a b) d ‖x - c‖;  E : d ^ 2 / 2 ≤ loc a b ‖x - c‖ ‖x - c‖
 have n : x-c≠0 := by simpa using C
 have F : DifferentiableAt ℝ (fun x : Space => ‖x-c‖) x := DifferentiableAt.norm ℝ (by fun_prop) n
 have : gradSq (fun x => ang a b ‖x-c‖) x=d^2 := by
  have : ∑ k,(x k-c k)^2=‖x-c‖^2 := by simp [EuclideanSpace.norm_sq_eq]
  simp only [gradSq,pd_comp (f:=fun x : Space => ‖x-c‖) D F,pd_norm _ (sub_ne_zero.1 n),mul_pow,div_pow,←mul_sum,←sum_div,this]
  --> ⊢ d ^ 2 * (‖x - c‖ ^ 2 / ‖x - c‖ ^ 2) = d ^ 2
  field_simp
 simp only [this,sw_eq l,←cos_sq']
 --> ⊢ … + d ^ 2 / 2 ≤ cos (ang a b ‖x - c‖) ^ 2 * v x + sin (ang a b ‖x - c‖) ^ 2 * w x + loc a b ‖x - c‖ ‖x - c‖
 gcongr
def Iv (l x h : ℝ) := 0 ≤ l ∧ l ≤ x ∧ x ≤ h ∧ h ≤ 1
lemma Iv.c {l x h} (a : Iv l x h) : Iv (1-h) (1-x) (1-l) := by unfold Iv at *; /-> a : 0 ≤ l ∧ l ≤ x ∧ x ≤ h ∧ h ≤ 1  ⊢ 0 ≤ 1 - h ∧ 1 - h ≤ 1 - x ∧ 1 - x ≤ 1 - l ∧ 1 - l ≤ 1 -/ grind
lemma Iv.m {l x h L X H} (a : Iv l x h) (b : Iv L X H) : Iv (l*L) (x*X) (h*H) := by
 obtain ⟨_,_,_,_⟩ := a
 --> left✝² : 0 ≤ l;  left✝¹ : l ≤ x;  left✝ : x ≤ h;  right✝ : h ≤ 1
 obtain ⟨_,_,_,_⟩ := b
 --> left✝² : 0 ≤ L;  left✝¹ : L ≤ X;  left✝ : X ≤ H;  right✝ : H ≤ 1
 refine ⟨?_,?_,?_,?_⟩ <;> nlinarith
lemma ivs {a b l r h : ℝ} (p : a<b) (k : l ≤ r ∧ r ≤ h) : Iv (sw a b l) (sw a b r) (sw a b h) :=
 ⟨by rw [sw_eq p]; positivity,sw_mono p k.1,sw_mono p k.2,by rw [sw_eq p]; /-> ⊢ sin (ang a b h) ^ 2 ≤ 1 -/ exact sin_sq_le_one _⟩
lemma Iv.t {l x h L r : ℝ} (a : Iv l x h) (k : L ≤ r) (p : 0<L ∨ 1 ≤ l) (Z e : ℝ) (z : 0 ≤ Z := by norm_num) (he : 0 ≤ e := by norm_num) : (1-x)*Z/r+x*e ≤ (if 0<L then (1-l)*Z/L else 0)+h*e := by
 obtain ⟨_,_,_,_⟩ := a
 --> left✝² : 0 ≤ l;  left✝¹ : l ≤ x;  left✝ : x ≤ h;  right✝ : h ≤ 1
 have : 0 ≤ 1-l := by linarith
 split_ifs with n
 --> n : 0 < L  ⊢ (1 - x) * Z / r + x * e ≤ (1 - l) * Z / L + h * e
 · gcongr
 --> n : ¬0 < L  ⊢ (1 - x) * Z / r + x * e ≤ 0 + h * e
 · have := p.resolve_left n
   --> this : 1 ≤ l
   rw [show x=1 by linarith,show h=1 by linarith]; /-> ⊢ (1 - 1) * Z / r + 1 * e ≤ 0 + 1 * e -/ simp
lemma locle (a b : ℝ) {l r h : ℝ} (k : l ≤ r ∧ r ≤ h) : loc a b r r ≤ loc a b l h := by
 unfold loc; /-> ⊢ (if a < r ∧ r < b then (π / 2 / (b - a)) ^ 2 / 2 else 0) ≤ if a < h ∧ l < b then (π / 2 / (b - a)) ^ 2 / 2 else 0 -/ split_ifs <;> first | rfl | positivity | grind
lemma sofle {m r h : ℝ} (p : 0 ≤ m) (a : 0 ≤ r) (b : r ≤ h) (c : 0<h) : Numerics.erf (m*h)/h ≤ softCoulomb m r := by
 rw [←softCoulomb_eq_erf m c.ne']
 --> ⊢ softCoulomb m h ≤ softCoulomb m r
 refine mul_le_mul_of_nonneg_left (intervalIntegral.integral_mono p (Continuous.intervalIntegrable (by fun_prop) _ _) (Continuous.intervalIntegrable (by fun_prop) _ _) fun t => ?_) (by positivity)
 --> t : ℝ  ⊢ rexp (-t ^ 2 * h ^ 2) ≤ rexp (-t ^ 2 * r ^ 2)
 simp only [neg_mul]; /-> ⊢ rexp (-(t ^ 2 * h ^ 2)) ≤ rexp (-(t ^ 2 * r ^ 2)) -/ gcongr
lemma cover (g : ℕ → ℝ) (x : ℝ) (n) (a : g 0 ≤ x) (b : x<g n) : ∃ i<n,g i ≤ x ∧ x ≤ g (i+1) := by
 induction n with
 | zero => linarith
 | succ n ih =>
  by_cases h : x<g n
  · obtain ⟨i,p,q⟩ := ih h; exact ⟨i,by omega,q⟩
  · exact ⟨n,by omega,not_lt.1 h,b.le⟩
lemma sqb {l x h : ℝ} (k : l ≤ x ∧ x ≤ h) (c : ℝ) : (max 0 (max (l-c) (c-h)))^2 ≤ (x-c)^2 ∧ (x-c)^2 ≤ (max (h-c) (c-l))^2 := by
 rw [←sq_abs (x-c)]
 --> ⊢ max 0 (max (l - c) (c - h)) ^ 2 ≤ |x - c| ^ 2 ∧ |x - c| ^ 2 ≤ max (h - c) (c - l) ^ 2
 constructor <;> apply pow_le_pow_left₀ (by positivity) <;> grind
lemma nrm (x c : Space) : ‖x-c‖=√((x 0-c 0)^2+(x 1-c 1)^2+(x 2-c 2)^2) := by simp [EuclideanSpace.norm_eq,Fin.sum_univ_three]
lemma lower (nu : List (ℝ × Space)) (W : Space → ℝ) (hW : Weight W) (eq : ∀ x,(nu.map fun n => n.1/‖x-n.2‖).sum=W x) (m e t : ℝ) (hm : 0 ≤ m) (q : ℕ → ℝ) (p : ℕ → Space) (s : Finset ℕ)
 (G : Good (fun x => ∑ a∈s,q a*softCoulomb m ‖x-p a‖-W x+e) t) :
 nuclearRepulsion nu-15*(e+m/√π)-(∑ a∈s,∑ b∈s,q a*softCoulomb m ‖p a-p b‖*q b)/2-2*t ≤ (molecule 15 8 nu).groundEnergy := by
 set C := nuclearRepulsion nu-15*(e+m/√π)-(∑ a∈s,∑ b∈s,q a*softCoulomb m ‖p a-p b‖*q b)/2 with hC
 --> ⊢ C - 2 * t ≤ (molecule 15 8 nu).groundEnergy
 generalize hv : (fun x => ∑ a∈s,q a*softCoulomb m ‖x-p a‖-W x+e)=v at G
 --> v : Space → ℝ;  hv : (fun x => ∑ a ∈ s, q a * softCoulomb m ‖x - p a‖ - W x + e) = v;  G : Good v t
 obtain ⟨V,ι,I,w,f,A,B,T,D⟩ := G
 --> V : Weight v;  ι : Type;  I : Finset ι;  w : ι → ℝ;  f : ι → Space → ℝ;  A : ∀ a ∈ I, Rapid (f a)
 --> B : ∀ a ∈ I, 0 ≤ w a;  T : ∑ a ∈ I, w a * ∫ (y : Space), f a y ^ 2 ≤ t
 --> D : ∀ (u : Space → ℝ), Test u → 0 ≤ form₁ v u u + ∑ a ∈ I, w a * (∫ (y : Space), f a y * u y) ^ 2
 have R := regular_molecule 15 8 nu
 --> R : Regular (molecule 15 8 nu)
 have RW := R.weight
 --> RW : Weight (molecule 15 8 nu).potential
 rw [R.le_groundEnergy_iff_states]
 --> ⊢ ∀ (ψ : (Fin 15 → Space) → ℝ), (molecule 15 8 nu).IsState ψ → C - 2 * t ≤ (molecule 15 8 nu).energy ψ
 rintro ψ ⟨a,b,c,d⟩
 --> ψ : (Fin 15 → Space) → ℝ;  a : ContDiff ℝ (↑⊤) ψ;  b : HasCompactSupport ψ
 --> c : (molecule 15 8 nu).Allowed ψ;  d : ∫ (x : Fin 15 → Space), ψ x ^ 2 = 1
 have h : Test ψ := ⟨a,b⟩
 have F s := filling_squares (up:=8) (e:=0) s (by norm_num) c h V A B (by simpa using D)
 --> F : ∀ (s : ℕ), (↑(spinCount 15 8 s) * 0 - ∑ a ∈ I, w a * ∫ (y : Space), f a y ^ 2) * ∫ (x : Config 15), ψ x ^ 2 ≤ ∑ i with spin 8 i = s, ((∫ (x : Config 15), gradSqOf i ψ x) / 2 + ∫ (x : Config 15), v (x i) * ψ x ^ 2)
 have F := add_spins (F 0) (F 1)
 --> F : ((↑(spinCount 15 8 0) * 0 - …) * ∫ (x : Config 15), ψ x ^ 2) + (↑(spinCount 15 8 1) * 0 - ∑ a ∈ I, w a * ∫ (y : Space), f a y ^ 2) * ∫ (x : Config 15), ψ x ^ 2 ≤ ∑ i, …
 have J (i : Fin 15) : Integrable fun x : Config 15 => v (x i)*ψ x^2 := by fun_prop
 have K : ∫ x,(∑ i,v (x i)*ψ x^2+C*ψ x^2)  ≤  ∫ x,(molecule 15 8 nu).potential x*ψ x^2 := by
  apply integral_mono_ae (by fun_prop) (by fun_prop)
  --> ⊢ (fun x => ∑ i, v (x i) * ψ x ^ 2 + C * ψ x ^ 2) ≤ᵐ[volume] fun x => (molecule 15 8 nu).potential x * ψ x ^ 2
  filter_upwards [ae_distinct] with x hx
  --> x : Fin 15 → Space;  hx : ∀ (i j : Fin 15), i ≠ j → x i ≠ x j
  --> ⊢ ∑ i, v (x i) * ψ x ^ 2 + C * ψ x ^ 2 ≤ (molecule 15 8 nu).potential x * ψ x ^ 2
  rw [←sum_mul,←add_mul]
  --> ⊢ (∑ i, v (x i) + C) * ψ x ^ 2 ≤ (molecule 15 8 nu).potential x * ψ x ^ 2
  refine mul_le_mul_of_nonneg_right ?_ (sq_nonneg _)
  --> ⊢ ∑ i, v (x i) + C ≤ (molecule 15 8 nu).potential x
  have := ((posKernel_softCoulomb hm).onsager x s q p).trans (sum_le_sum fun i _ => sum_le_sum fun j k => softCoulomb_le m (norm_pos_iff.2 (sub_ne_zero.2 (hx i j (mem_Iio.1 k).ne'))))
  --> this : ∑ i, (∑ a ∈ s, q a * softCoulomb m ‖x i - p a‖ - softCoulomb m ‖x i - x i‖ / 2) - (∑ a ∈ s, ∑ b ∈ s, q a * softCoulomb m ‖p a - p b‖ * q b) / 2 ≤ ∑ i, ∑ i_1 < i, 1 / ‖x i - x i_1‖
  simp only [←hv,hC,molecule,coulomb,eq,sum_add_distrib,sum_sub_distrib,sub_self,norm_zero,softCoulomb_zero,sum_const,card_univ,Fintype.card_fin,nsmul_eq_mul] at this ⊢
  --> this : ∑ x_1, ∑ a ∈ s, q a * softCoulomb m ‖x x_1 - p a‖ - ↑15 * (2 * m / √π / 2) - … ≤ ∑ i, ∑ i_1 < i, 1 / ‖x i - x i_1‖
  --> ⊢ ∑ x_1, ∑ a ∈ s, q a * softCoulomb m ‖x x_1 - p a‖ - ∑ x_1, W (x x_1) + ↑15 * e + (nuclearRepulsion nu - 15 * (e + m / √π) - (∑ a ∈ s, ∑ b ∈ s, q a * softCoulomb m ‖p a - p b‖ * q b) / 2) ≤ ∑ x_1, ∑ j < x_1, 1 / ‖x x_1 - x j‖ - ∑ x_1, W (x x_1) + nuclearRepulsion nu
  push_cast at this ⊢
  --> this : … - 15 * (2 * m / √π / 2) - … ≤ ∑ i, ∑ i_1 < i, 1 / ‖x i - x i_1‖  ⊢ … + 15 * e + … ≤ …
  linear_combination this
 rw [integral_add (by fun_prop) (by fun_prop),integral_finsetSum _ fun i _ => J i,integral_const_mul,d] at K
 --> K : (∑ i, ∫ (a : Config 15), v (a i) * ψ a ^ 2) + C * 1 ≤ …
 rw [energy_eq RW h.trial]
 --> ⊢ C - 2 * t ≤ ∑ i, (∫ (x : Config 15), gradSqOf i ψ x) / (2 * (molecule 15 8 nu).mass i) + ∫ (x : Fin 15 → Space), (molecule 15 8 nu).potential x * ψ x ^ 2
 simp only [d,sum_add_distrib] at F
 --> F : … * 1 + … * 1 ≤ ∑ x, (∫ (x_1 : Config 15), gradSqOf x ψ x_1) / 2 + ∑ x, ∫ (x_1 : Config 15), v (x_1 x) * ψ x_1 ^ 2
 simp only [show ∀ i,(molecule 15 8 nu).mass i=1 from fun _ => rfl,mul_one]
 --> ⊢ C - 2 * t ≤ ∑ x, (∫ (x_1 : Config 15), gradSqOf x ψ x_1) / 2 + …
 linarith
end
end

-- Module MA
def MA.Facts : Prop :=
  (((0 : ℝ) ≤ (Numerics.«mA»)) ∧ (((2.735 : ℝ) ≤ (Numerics.«eA»)) ∧ ((∀ «a» : ℕ, «a» < (4 : ℕ) → (((Numerics.«raA» «a») < (Numerics.«rbA» «a»)) ∧ ((Numerics.«rbA» «a») < (1000 : ℝ)))) ∧ ((∀ «a» : ℕ, «a» < (8 : ℕ) → ((0 : ℝ) ≤ (Numerics.«qA» «a»))) ∧ (∀ «a» : ℕ, «a» < (4 : ℕ) … (the rest restates the numerics in Lean)
section
section
open QM Numerics Real Finset
noncomputable def NA (a : ℕ) : Space := !₂[XA a 0,XA a 1,XA a 2]
noncomputable def RA (a : ℕ) : Space := !₂[pA a 0,pA a 1,pA a 2]
noncomputable def bA (a : ℕ) := gto (zA a) (.toLp 2 fun k => cA a k) (fun _ => 0)
set_option maxHeartbeats 1800000 in
lemma resA (h : MA.Facts) : -140.2198 ≤ (molecule 15 8 geometryA).groundEnergy ∧ (molecule 15 8 geometryA).groundEnergy< -77.0125 := by
 obtain ⟨⟨hm,he,ab,hq,far⟩,cell,low,⟨hz,wa,wb,up⟩,-⟩ := h
 --> hm : 0 ≤ mA;  he : 2.735 ≤ eA;  ab : ∀ a < 4, raA a < rbA a ∧ rbA a < 1000;  hq : ∀ a < 8, 0 ≤ qA a
 --> far : ∀ a < 4, ∀ k < 3, gA k 0 + 1000 < XA a k ∧ XA a k + 1000 < gA k 180
 --> low : -140.2198 ≤ nrA - 15 * (eA + mA / √π) - (∑ a ∈ range 8, ∑ b ∈ range 8, qA a * sof mA √((pA a 0 - pA b 0) ^ 2 + (pA a 1 - pA b 1) ^ 2 + (pA a 2 - pA b 2) ^ 2) * qA b) / 2 - 2 * 45.14
 --> hz : ∀ p < 54, 0 < zA p;  wa : ∀ i < 8, 0 < WaA i i;  wb : ∀ i < 7, 0 < WbA i i
 --> up : nrA + ∑ p ∈ range 54, ∑ q ∈ range 54, (PaA p q + PbA p q) * HA p q + (∑ p ∈ range 54, ∑ q ∈ range 54, ∑ r ∈ range 54, ∑ s ∈ range 54, ((PaA p q + PbA p q) * (PaA r s + PbA r s) - PaA p s * PaA q r - PbA p s * PbA q r) * IA p q r s) / 2 < -77.0125
 have geo : geometryA=nucleiOf 4 ZA XA := rfl
 have nr : nuclearRepulsion geometryA=nrA := by rw [geo,nuclearRepulsion_nucleiOf]; /-> ⊢ ∑ a ∈ range 4, ∑ b ∈ range a, ZA a * ZA b / √(∑ k ∈ range 3, (XA a k - XA b k) ^ 2) = nrA -/ rfl
 have W (x : Space) : (geometryA.map fun n => n.1/‖x-n.2‖).sum=∑ a∈range 4,ZA a/‖x-NA a‖ := by rw [geo,sum_nucleiOf]; /-> ⊢ ∑ a ∈ range 4, (ZA a, !₂[XA a 0, XA a 1, XA a 2]).1 / ‖x - (ZA a, !₂[XA a 0, XA a 1, XA a 2]).2‖ = ∑ a ∈ range 4, ZA a / ‖x - NA a‖ -/ rfl
 have a0 := atom 3 (9/8) 3.375 1 (NA 0) (by norm_num) (by norm_num [bohrLevel]) (by rw [sum_hydrogenShells]; /-> ⊢ ∑ l ∈ range 1, ∑ k ∈ range (2 * l + 1), ∑ j ∈ range (1 - l), (bohrLevel 3 1 - bohrLevel 3 ((l, ↑k - ↑l, j).2.2 + (l, ↑k - ↑l, j).1)) ≤ 3.375 -/ norm_num [sum_range_succ,bohrLevel])
 --> a0 : Good (fun x => -3 / ‖x - NA 0‖ + 9 / 8) 3.375
 have a1 := atom 7 (49/18) 35.39 2 (NA 1) (by norm_num) (by norm_num [bohrLevel]) (by rw [sum_hydrogenShells]; /-> ⊢ ∑ l ∈ range 2, ∑ k ∈ range (2 * l + 1), ∑ j ∈ range (2 - l), (bohrLevel 7 2 - bohrLevel 7 ((l, ↑k - ↑l, j).2.2 + (l, ↑k - ↑l, j).1)) ≤ 35.39 -/ norm_num [sum_range_succ,bohrLevel])
 --> a1 : Good (fun x => -7 / ‖x - NA 1‖ + 49 / 18) 35.39
 have a2 := atom 4 (2) 6 1 (NA 2) (by norm_num) (by norm_num [bohrLevel]) (by rw [sum_hydrogenShells]; /-> ⊢ ∑ l ∈ range 1, ∑ k ∈ range (2 * l + 1), ∑ j ∈ range (1 - l), (bohrLevel 4 1 - bohrLevel 4 ((l, ↑k - ↑l, j).2.2 + (l, ↑k - ↑l, j).1)) ≤ 6 -/ norm_num [sum_range_succ,bohrLevel])
 --> a2 : Good (fun x => -4 / ‖x - NA 2‖ + 2) 6
 have a3 := atom 1 (1/8) 0.375 1 (NA 3) (by norm_num) (by norm_num [bohrLevel]) (by rw [sum_hydrogenShells]; /-> ⊢ ∑ l ∈ range 1, ∑ k ∈ range (2 * l + 1), ∑ j ∈ range (1 - l), (bohrLevel 1 1 - bohrLevel 1 ((l, ↑k - ↑l, j).2.2 + (l, ↑k - ↑l, j).1)) ≤ 0.375 -/ norm_num [sum_range_succ,bohrLevel])
 --> a3 : Good (fun x => -1 / ‖x - NA 3‖ + 1 / 8) 0.375
 constructor
 --> ⊢ -140.2198 ≤ (molecule 15 8 geometryA).groundEnergy
 · refine le_trans ?_ (lower geometryA _ (by fun_prop) W mA eA (0.375+(3.375+(6+35.39))) hm qA RA (range 8) ?_)
   --> ⊢ -140.2198 ≤ nuclearRepulsion geometryA - 15 * (eA + mA / √π) - (∑ a ∈ range 8, ∑ b ∈ range 8, qA a * softCoulomb mA ‖RA a - RA b‖ * qA b) / 2 - 2 * (0.375 + (3.375 + (6 + 35.39)))
   · rw [nr,show (0.375+(3.375+(6+35.39)):ℝ)=45.14 by norm_num]
     --> ⊢ -140.2198 ≤ nrA - 15 * (eA + mA / √π) - … - 2 * 45.14
     simp only [softCoulomb_eq_boys,nrm]; /-> ⊢ -140.2198 ≤ nrA - 15 * (eA + mA / √π) - (∑ x ∈ range 8, ∑ x_1 ∈ range 8, qA x * (2 * mA / √π * boys 0 (mA ^ 2 * √(((RA x).ofLp 0 - (RA x_1).ofLp 0) ^ 2 + ((RA x).ofLp 1 - (RA x_1).ofLp 1) ^ 2 + ((RA x).ofLp 2 - (RA x_1).ofLp 2) ^ 2) ^ 2)) * qA x_1) / 2 - 2 * 45.14 -/ exact low
   --> ⊢ Good (fun x => ∑ a ∈ range 8, qA a * softCoulomb mA ‖x - RA a‖ - ∑ a ∈ range 4, ZA a / ‖x - NA a‖ + eA) (0.375 + (3.375 + (6 + 35.39)))
   obtain ⟨w,g,l⟩ := a3.ball (a0.ball (a2.ball ⟨_,a1,.of_forall fun _ => le_rfl⟩ (NA 2) (ab 2 (by decide)).1) (NA 0) (ab 0 (by decide)).1) (NA 3) (ab 3 (by decide)).1
   --> w : Space → ℝ;  g : Good w (0.375 + (3.375 + (6 + 35.39)))
   have sl : Weight fun x : Space => ∑ a∈range 8,qA a*softCoulomb mA ‖x-RA a‖ := Slow.weight (by fun_prop)
   refine g.mono (by fun_prop) (l.mono fun x h => h.trans ?_)
   --> x : Space  ⊢ (long)
   have ex : ∑ a∈range 4,ZA a/‖x-NA a‖=3/‖x-NA 0‖+7/‖x-NA 1‖+4/‖x-NA 2‖+1/‖x-NA 3‖ := by simp [sum_range_succ,ZA]
   simp only [ex]
   by_cases B : ∀ k : Fin 3,gA k 0 ≤ x k ∧ x k<gA k 180
   --> B : ∀ (k : Fin 3), gA (↑k) 0 ≤ x.ofLp k ∧ x.ofLp k < gA (↑k) 180  ⊢ (long)
   case pos =>
    obtain ⟨i0,j0,k0⟩ := cover (gA 0) (x 0) 180 (B 0).1 (B 0).2
    --> i0 : ℕ;  j0 : i0 < 180;  k0 : gA 0 i0 ≤ x.ofLp 0 ∧ x.ofLp 0 ≤ gA 0 (i0 + 1)  ⊢ (long)
    obtain ⟨i1,j1,k1⟩ := cover (gA 1) (x 1) 180 (B 1).1 (B 1).2
    --> i1 : ℕ;  j1 : i1 < 180;  k1 : gA 1 i1 ≤ x.ofLp 1 ∧ x.ofLp 1 ≤ gA 1 (i1 + 1)  ⊢ (long)
    obtain ⟨i2,j2,k2⟩ := cover (gA 2) (x 2) 180 (B 2).1 (B 2).2
    --> i2 : ℕ;  j2 : i2 < 180;  k2 : gA 2 i2 ≤ x.ofLp 2 ∧ x.ofLp 2 ≤ gA 2 (i2 + 1)  ⊢ (long)
    obtain ⟨p0,p1,p2,p3,py,C⟩ := cell i0 j0 i1 j1 i2 j2
    --> p0 : 0 < lrA 0 i0 i1 i2 ∨ 1 ≤ sw (raA 3) (rbA 3) (lrA 3 i0 i1 i2) * (1 - sw (raA 0) (rbA 0) (hrA 0 i0 i1 i2))
    --> p1 : 0 < lrA 1 i0 i1 i2 ∨ 1 ≤ sw (raA 3) (rbA 3) (lrA 3 i0 i1 i2) * sw (raA 0) (rbA 0) (lrA 0 i0 i1 i2) * sw (raA 2) (rbA 2) (lrA 2 i0 i1 i2)
    --> p2 : 0 < lrA 2 i0 i1 i2 ∨ 1 ≤ sw (raA 3) (rbA 3) (lrA 3 i0 i1 i2) * sw (raA 0) (rbA 0) (lrA 0 i0 i1 i2) * (1 - sw (raA 2) (rbA 2) (hrA 2 i0 i1 i2))
    --> p3 : 0 < lrA 3 i0 i1 i2 ∨ 1 ≤ 1 - sw (raA 3) (rbA 3) (hrA 3 i0 i1 i2)
    --> py : ∀ a < 8, 0 < yrA a i0 i1 i2  ⊢ (long)
    have r (a) : lrA a i0 i1 i2 ≤ ‖x-NA a‖ ∧ ‖x-NA a‖ ≤ hrA a i0 i1 i2 := by
     rw [nrm]
     --> ⊢ lrA a i0 i1 i2 ≤ √((x.ofLp 0 - (NA a).ofLp 0) ^ 2 + (x.ofLp 1 - (NA a).ofLp 1) ^ 2 + (x.ofLp 2 - (NA a).ofLp 2) ^ 2) ∧ √((x.ofLp 0 - (NA a).ofLp 0) ^ 2 + (x.ofLp 1 - (NA a).ofLp 1) ^ 2 + (x.ofLp 2 - (NA a).ofLp 2) ^ 2) ≤ hrA a i0 i1 i2
     exact ⟨sqrt_le_sqrt (add_le_add_three (sqb k0 _).1 (sqb k1 _).1 (sqb k2 _).1),sqrt_le_sqrt (add_le_add_three (sqb k0 _).2 (sqb k1 _).2 (sqb k2 _).2)⟩
    have y (a) : ‖x-RA a‖ ≤ yrA a i0 i1 i2 := by
     rw [nrm]
     --> ⊢ √((x.ofLp 0 - (RA a).ofLp 0) ^ 2 + (x.ofLp 1 - (RA a).ofLp 1) ^ 2 + (x.ofLp 2 - (RA a).ofLp 2) ^ 2) ≤ yrA a i0 i1 i2
     exact sqrt_le_sqrt (add_le_add_three (sqb k0 _).2 (sqb k1 _).2 (sqb k2 _).2)
    have U := sum_le_sum fun a (h : a∈range 8) => mul_le_mul_of_nonneg_left (sofle hm (norm_nonneg _) (y a) (py a (mem_range.1 h))) (hq a (mem_range.1 h))
    --> U : ∑ i ∈ range 8, qA i * (erf (mA * yrA i i0 i1 i2) / yrA i i0 i1 i2) ≤ ∑ i ∈ range 8, qA i * softCoulomb mA ‖x - RA i‖
    --> ⊢ (long)
    have s0 := ivs (ab 0 (by decide)).1 (r 0)
    --> s0 : Iv (sw (raA 0) (rbA 0) (lrA 0 i0 i1 i2)) (sw (raA 0) (rbA 0) ‖x - NA 0‖) (sw (raA 0) (rbA 0) (hrA 0 i0 i1 i2))
    --> ⊢ (long)
    have l0 := locle (raA 0) (rbA 0) (r 0)
    --> l0 : loc (raA 0) (rbA 0) ‖x - NA 0‖ ‖x - NA 0‖ ≤ loc (raA 0) (rbA 0) (lrA 0 i0 i1 i2) (hrA 0 i0 i1 i2)
    --> ⊢ (long)
    have s2 := ivs (ab 2 (by decide)).1 (r 2)
    --> s2 : Iv (sw (raA 2) (rbA 2) (lrA 2 i0 i1 i2)) (sw (raA 2) (rbA 2) ‖x - NA 2‖) (sw (raA 2) (rbA 2) (hrA 2 i0 i1 i2))
    --> ⊢ (long)
    have l2 := locle (raA 2) (rbA 2) (r 2)
    --> l2 : loc (raA 2) (rbA 2) ‖x - NA 2‖ ‖x - NA 2‖ ≤ loc (raA 2) (rbA 2) (lrA 2 i0 i1 i2) (hrA 2 i0 i1 i2)
    --> ⊢ (long)
    have s3 := ivs (ab 3 (by decide)).1 (r 3)
    --> s3 : Iv (sw (raA 3) (rbA 3) (lrA 3 i0 i1 i2)) (sw (raA 3) (rbA 3) ‖x - NA 3‖) (sw (raA 3) (rbA 3) (hrA 3 i0 i1 i2))
    --> ⊢ (long)
    have l3 := locle (raA 3) (rbA 3) (r 3)
    --> l3 : loc (raA 3) (rbA 3) ‖x - NA 3‖ ‖x - NA 3‖ ≤ loc (raA 3) (rbA 3) (lrA 3 i0 i1 i2) (hrA 3 i0 i1 i2)
    --> ⊢ (long)
    have Q {l x h : ℝ} (i : Iv l x h) (a b r : ℝ) : x*loc a b r r ≤ loc a b r r := mul_le_of_le_one_left (by unfold loc; split_ifs <;> positivity) (i.2.2.1.trans i.2.2.2)
    linear_combination C+U+l0+l2+l3+Q s3 (raA 0) (rbA 0) ‖x-NA 0‖+Q (s3.m s0) (raA 2) (rbA 2) ‖x-NA 2‖+(s3.m s0.c).t (r 0).1 p0 3 (9/8)+((s3.m s0).m s2).t (r 1).1 p1 7 (49/18)+((s3.m s0).m s2.c).t (r 2).1 p2 4 (2)+(s3.c).t (r 3).1 p3 1 (1/8)
   --> B : ¬∀ (k : Fin 3), gA (↑k) 0 ≤ x.ofLp k ∧ x.ofLp k < gA (↑k) 180  ⊢ (long)
   case neg =>
    obtain ⟨k,B⟩ := not_forall.1 B
    --> k : Fin 3;  B : ¬(gA (↑k) 0 ≤ x.ofLp k ∧ x.ofLp k < gA (↑k) 180)  ⊢ (long)
    have r (a) (h : a<4) : 1000 ≤ ‖x-NA a‖ := by
     have f := far a h k k.2
     --> f : gA (↑k) 0 + 1000 < XA a ↑k ∧ XA a ↑k + 1000 < gA (↑k) 180
     have e : NA a k=XA a k := by fin_cases k <;> rfl
     have n : |x k-NA a k| ≤ ‖x-NA a‖ := PiLp.norm_apply_le (x-NA a) k
     rw [e,abs_le] at n
     --> n : -‖x - NA a‖ ≤ x.ofLp k - XA a ↑k ∧ x.ofLp k - XA a ↑k ≤ ‖x - NA a‖
     by_contra c
     --> c : ¬1000 ≤ ‖x - NA a‖  ⊢ False
     exact B ⟨by linarith [n.1,f.1],by linarith [n.2,f.2]⟩
    have s (a) (h : a<4) : sw (raA a) (rbA a) ‖x-NA a‖=1 ∧ loc (raA a) (rbA a) ‖x-NA a‖ ‖x-NA a‖=0 := by
     have u := (ab a h).2.trans_le (r a h)
     --> u : rbA a < ‖x - NA a‖
     simp [sw,loc,u.le,u.not_gt,((ab a h).1.trans u).not_ge]
    have U := sum_nonneg fun a (h : a∈range 8) => mul_nonneg (hq a (mem_range.1 h)) (softCoulomb_nonneg hm ‖x-RA a‖)
    --> U : 0 ≤ ∑ i ∈ range 8, qA i * softCoulomb mA ‖x - RA i‖  ⊢ (long)
    simp only [s 0 (by decide)]
    have t0 := one_div_le_one_div_of_le (by norm_num) (r 0 (by decide))
    --> t0 : 1 / ‖x - NA 0‖ ≤ 1 / 1000  ⊢ (long)
    simp only [s 2 (by decide)]
    --> ⊢ (1 - sw (raA 3) (rbA 3) ‖x - NA 3‖) * (-1 / ‖x - NA 3‖ + 1 / 8) + sw (raA 3) (rbA 3) ‖x - NA 3‖ * ((1 - 1) * (-3 / ‖x - NA 0‖ + 9 / 8) + 1 * ((1 - 1) * (-4 / ‖x - NA 2‖ + 2) + 1 * (-7 / ‖x - NA 1‖ + 49 / 18) + 0) + 0) + loc (raA 3) (rbA 3) ‖x - NA 3‖ ‖x - NA 3‖ ≤ … - (3 / ‖x - NA 0‖ + 7 / ‖x - NA 1‖ + 4 / ‖x - NA 2‖ + 1 / ‖x - NA 3‖) + eA
    have t2 := one_div_le_one_div_of_le (by norm_num) (r 2 (by decide))
    --> t2 : 1 / ‖x - NA 2‖ ≤ 1 / 1000
    simp only [s 3 (by decide)]
    --> ⊢ (1 - 1) * (-1 / ‖x - NA 3‖ + 1 / 8) + 1 * … + 0 ≤ …
    have t3 := one_div_le_one_div_of_le (by norm_num) (r 3 (by decide))
    --> t3 : 1 / ‖x - NA 3‖ ≤ 1 / 1000
    linear_combination U+he+3*t0+4*t2+t3
 --> ⊢ (molecule 15 8 geometryA).groundEnergy < -77.0125
 have hb : ∀ p<54,Trial (bA p) := fun p h => by have := hz p h; unfold bA; /-> p : ℕ;  h : p < 54;  this : 0 < zA p  ⊢ Trial (gto (zA p) (WithLp.toLp 2 fun k => cA p ↑k) fun x => 0) -/ fun_prop (disch := assumption)
 have pp {p q} (h : p<54) (k : q<54) := add_pos (hz p h) (hz q k)
 --> pp : ∀ {p q : ℕ}, p < 54 → q < 54 → 0 < zA p + zA q
 have S : ∀ p<54,∀ q<54,∫ y,bA p y*bA q y=SA p q := fun p h q k => by
  --> p : ℕ;  h : p < 54;  q : ℕ;  k : q < 54  ⊢ ∫ (y : Space), bA p y * bA q y = SA p q
  simp only [bA,gto_overlap (pp h k),SA,prod_range]
 have oa := orbitals_of_gramSchmidt (U:=UaA) hb SA CaA WaA S (fun j _ i _ => by rw [WaA] <;> try simp only [Finset.sum_range]) (fun i p => by rw [UaA] <;> try simp only [Finset.sum_range]) wa
 --> oa : Orbitals 8 (combine 54 bA UaA)
 have ob := orbitals_of_gramSchmidt (U:=UbA) hb SA CbA WbA S (fun j _ i _ => by rw [WbA] <;> try simp only [Finset.sum_range]) (fun i p => by rw [UbA] <;> try simp only [Finset.sum_range]) wb
 --> ob : Orbitals 7 (combine 54 bA UbA)
 obtain ⟨t,p,n⟩ := occupy_spec (N:=15) oa ob rfl
 --> t : Trial (occupy 15 8 (combine 54 bA UaA) (combine 54 bA UbA))
 --> p : Pauli 8 (occupy 15 8 (combine 54 bA UaA) (combine 54 bA UbA))
 --> n : ∫ (x : Config 15), occupy 15 8 (combine 54 bA UaA) (combine 54 bA UbA) x ^ 2 = 1
 have E := (elements_molecule 15 8 geometryA).density (P:=PaA) (Q:=PbA) hb oa ob rfl (fun _ _ => rfl) (fun _ _ => rfl)
 refine (regular_molecule _ _ _).groundEnergy_lt ((smoothable_pauli 8).admits t p) ?_
 --> ⊢ (molecule 15 8 geometryA).energy (occupy 15 8 (combine 54 bA UaA) (combine 54 bA UbA)) < -77.0125 * ∫ (x : Config 15), occupy 15 8 (combine 54 bA UaA) (combine 54 bA UbA) x ^ 2
 rw [n,mul_one,←form_self,E,nr]
 --> ⊢ nrA + ∑ p ∈ range 54, ∑ q ∈ range 54, (PaA p q + PbA p q) * form₁ (fun y => -(List.map (fun n => n.1 / ‖y - n.2‖) geometryA).sum) (bA p) (bA q) + (∑ p ∈ range 54, ∑ q ∈ range 54, ∑ r ∈ range 54, ∑ s ∈ range 54, ((PaA p q + PbA p q) * (PaA r s + PbA r s) - PaA p s * PaA q r - PbA p s * PbA q r) * ∫ (y : Space) (z : Space), (bA p * bA q) y * (bA r * bA s) z / ‖y - z‖) / 2 < -77.0125
 refine lt_of_eq_of_lt ?_ up
 --> ⊢ … = nrA + ∑ p ∈ range 54, ∑ q ∈ range 54, (PaA p q + PbA p q) * HA p q + (∑ p ∈ range 54, ∑ q ∈ range 54, ∑ r ∈ range 54, ∑ s ∈ range 54, ((PaA p q + PbA p q) * (PaA r s + PbA r s) - PaA p s * PaA q r - PbA p s * PbA q r) * IA p q r s) / 2
 refine congrArg₂ (fun a b : ℝ => nrA+a+b/2) ?_ ?_
 --> ⊢ ∑ p ∈ range 54, ∑ q ∈ range 54, (PaA p q + PbA p q) * form₁ (fun y => -(List.map (fun n => n.1 / ‖y - n.2‖) geometryA).sum) (bA p) (bA q) = ∑ p ∈ range 54, ∑ q ∈ range 54, (PaA p q + PbA p q) * HA p q
 all_goals refine sum_congr rfl fun p h => sum_congr rfl fun q k => ?_
 --> p : ℕ;  h : p ∈ range 54;  q : ℕ;  k : q ∈ range 54  ⊢ … = (PaA p q + PbA p q) * HA p q
 all_goals rw [mem_range] at h k
 --> h : p < 54;  k : q < 54
 · refine congrArg₂ (fun a b : ℝ => a*b) rfl ?_
   --> ⊢ form₁ (fun y => -(List.map (fun n => n.1 / ‖y - n.2‖) geometryA).sum) (bA p) (bA q) = HA p q
   have u := hb p h
   --> u : Trial (bA p)
   have v := hb q k
   --> v : Trial (bA q)
   have V (a) : ∫ x,1/‖x-NA a‖*(bA p x*bA q x)=VA p q a := by
    unfold bA
    --> ⊢ ∫ (x : Space), 1 / ‖x - NA a‖ * (gto (zA p) (WithLp.toLp 2 fun k => cA p ↑k) (fun x => 0) x * gto (zA q) (WithLp.toLp 2 fun k => cA q ↑k) (fun x => 0) x) = VA p q a
    rw [gto_coulomb (pp h k)]
    --> ⊢ (2 * π / (zA p + zA q) * hermiteSum (zA p) (WithLp.toLp 2 fun k => cA p ↑k) (fun x => 0) (zA q) (WithLp.toLp 2 fun k => cA q ↑k) (fun x => 0) fun t => hermiteCoulomb 0 (zA p + zA q) t (productCentre (zA p) (WithLp.toLp 2 fun k => cA p ↑k) (zA q) (WithLp.toLp 2 fun k => cA q ↑k) - NA a)) = VA p q a
    simp [hermiteSum,hermiteCoulomb_zero,productCentre,VA,KA,sA,Numerics.MA,NA,mul_assoc]
   simp only [W]
   --> ⊢ form₁ (fun y => -∑ a ∈ range 4, ZA a / ‖y - NA a‖) (bA p) (bA q) = HA p q
   rw [form₁_eq (by fun_prop) u v]
   --> ⊢ ∑ k, (∫ (x : Space), pd (unit k) (bA p) x * pd (unit k) (bA q) x) / 2 + ∫ (x : Space), (-∑ a ∈ range 4, ZA a / ‖x - NA a‖) * (bA p x * bA q x) = HA p q
   have e (x : Space) : (-∑ a∈range 4,ZA a/‖x-NA a‖)*(bA p x*bA q x)= -∑ a∈range 4,ZA a*(1/‖x-NA a‖*(bA p x*bA q x)) := by simp only [sum_range_succ,sum_range_zero]; /-> ⊢ -(0 + ZA 0 / ‖x - NA 0‖ + ZA 1 / ‖x - NA 1‖ + ZA 2 / ‖x - NA 2‖ + ZA 3 / ‖x - NA 3‖) * (bA p x * bA q x) = -(0 + ZA 0 * (1 / ‖x - NA 0‖ * (bA p x * bA q x)) + ZA 1 * (1 / ‖x - NA 1‖ * (bA p x * bA q x)) + ZA 2 * (1 / ‖x - NA 2‖ * (bA p x * bA q x)) + ZA 3 * (1 / ‖x - NA 3‖ * (bA p x * bA q x))) -/ ring
   simp only [e,integral_neg]
   --> ⊢ … + -∫ (a : Space), ∑ a_1 ∈ range 4, ZA a_1 * (1 / ‖a - NA a_1‖ * (bA p a * bA q a)) = HA p q
   rw [integral_finsetSum (range 4) (fun a _ => by fun_prop)]
   --> ⊢ … + -∑ i ∈ range 4, ∫ (a : Space), ZA i * (1 / ‖a - NA i‖ * (bA p a * bA q a)) = HA p q
   simp only [integral_const_mul,V]
   --> ⊢ … + -∑ x ∈ range 4, ZA x * VA p q x = HA p q
   simp only [bA,gto_slopes (pp h k),HA,TA,sum_range,prod_range,Fin.val_inj,sum_div,sub_eq_add_neg]
 --> h : p < 54;  k : q < 54
 --> ⊢ ∑ r ∈ range 54, ∑ s ∈ range 54, ((PaA p q + PbA p q) * (PaA r s + PbA r s) - PaA p s * PaA q r - PbA p s * PbA q r) * ∫ (y : Space) (z : Space), (bA p * bA q) y * (bA r * bA s) z / ‖y - z‖ = ∑ r ∈ range 54, ∑ s ∈ range 54, ((PaA p q + PbA p q) * (PaA r s + PbA r s) - PaA p s * PaA q r - PbA p s * PbA q r) * IA p q r s
 · refine sum_congr rfl fun r i => sum_congr rfl fun s j => congrArg₂ (fun a b : ℝ => a*b) rfl ?_
   --> r : ℕ;  i : r ∈ range 54;  s : ℕ;  j : s ∈ range 54
   --> ⊢ ∫ (y : Space) (z : Space), (bA p * bA q) y * (bA r * bA s) z / ‖y - z‖ = IA p q r s
   simp only [Pi.mul_apply,bA]
   --> ⊢ ∫ (y : Space) (z : Space), gto (zA p) (WithLp.toLp 2 fun k => cA p ↑k) (fun x => 0) y * gto (zA q) (WithLp.toLp 2 fun k => cA q ↑k) (fun x => 0) y * (gto (zA r) (WithLp.toLp 2 fun k => cA r ↑k) (fun x => 0) z * gto (zA s) (WithLp.toLp 2 fun k => cA s ↑k) (fun x => 0) z) / ‖y - z‖ = IA p q r s
   rw [gto_repulsion (pp h k) (pp (mem_range.1 i) (mem_range.1 j))]
   simp [hermiteSum,hermiteCoulomb_zero,productCentre,IA,KA,sA,Numerics.MA,mul_assoc]
end
end

-- Module MB
def MB.Facts : Prop :=
  (((0 : ℝ) ≤ (Numerics.«mB»)) ∧ (((2.735 : ℝ) ≤ (Numerics.«eB»)) ∧ ((∀ «a» : ℕ, «a» < (4 : ℕ) → (((Numerics.«raB» «a») < (Numerics.«rbB» «a»)) ∧ ((Numerics.«rbB» «a») < (1000 : ℝ)))) ∧ ((∀ «a» : ℕ, «a» < (8 : ℕ) → ((0 : ℝ) ≤ (Numerics.«qB» «a»))) ∧ (∀ «a» : ℕ, «a» < (4 : ℕ) … (the rest restates the numerics in Lean)
section
section
open QM Numerics Real Finset
noncomputable def NB (a : ℕ) : Space := !₂[XB a 0,XB a 1,XB a 2]
noncomputable def RB (a : ℕ) : Space := !₂[pB a 0,pB a 1,pB a 2]
noncomputable def bB (a : ℕ) := gto (zB a) (.toLp 2 fun k => cB a k) (fun _ => 0)
set_option maxHeartbeats 1800000 in
lemma resB (h : MB.Facts) : -139.4051 ≤ (molecule 15 8 geometryB).groundEnergy ∧ (molecule 15 8 geometryB).groundEnergy< -76.9444 := by
 obtain ⟨⟨hm,he,ab,hq,far⟩,cell,low,⟨hz,wa,wb,up⟩,-⟩ := h
 --> hm : 0 ≤ mB;  he : 2.735 ≤ eB;  ab : ∀ a < 4, raB a < rbB a ∧ rbB a < 1000;  hq : ∀ a < 8, 0 ≤ qB a
 --> far : ∀ a < 4, ∀ k < 3, gB k 0 + 1000 < XB a k ∧ XB a k + 1000 < gB k 180
 --> low : -139.4051 ≤ nrB - 15 * (eB + mB / √π) - (∑ a ∈ range 8, ∑ b ∈ range 8, qB a * sof mB √((pB a 0 - pB b 0) ^ 2 + (pB a 1 - pB b 1) ^ 2 + (pB a 2 - pB b 2) ^ 2) * qB b) / 2 - 2 * 45.14
 --> hz : ∀ p < 54, 0 < zB p;  wa : ∀ i < 8, 0 < WaB i i;  wb : ∀ i < 7, 0 < WbB i i
 --> up : nrB + ∑ p ∈ range 54, ∑ q ∈ range 54, (PaB p q + PbB p q) * HB p q + (∑ p ∈ range 54, ∑ q ∈ range 54, ∑ r ∈ range 54, ∑ s ∈ range 54, ((PaB p q + PbB p q) * (PaB r s + PbB r s) - PaB p s * PaB q r - PbB p s * PbB q r) * IB p q r s) / 2 < -76.9444
 have geo : geometryB=nucleiOf 4 ZB XB := rfl
 have nr : nuclearRepulsion geometryB=nrB := by rw [geo,nuclearRepulsion_nucleiOf]; /-> ⊢ ∑ a ∈ range 4, ∑ b ∈ range a, ZB a * ZB b / √(∑ k ∈ range 3, (XB a k - XB b k) ^ 2) = nrB -/ rfl
 have W (x : Space) : (geometryB.map fun n => n.1/‖x-n.2‖).sum=∑ a∈range 4,ZB a/‖x-NB a‖ := by rw [geo,sum_nucleiOf]; /-> ⊢ ∑ a ∈ range 4, (ZB a, !₂[XB a 0, XB a 1, XB a 2]).1 / ‖x - (ZB a, !₂[XB a 0, XB a 1, XB a 2]).2‖ = ∑ a ∈ range 4, ZB a / ‖x - NB a‖ -/ rfl
 have a0 := atom 3 (9/8) 3.375 1 (NB 0) (by norm_num) (by norm_num [bohrLevel]) (by rw [sum_hydrogenShells]; norm_num [sum_range_succ,bohrLevel])
 --> a0 : Good (fun x => -3 / ‖x - NB 0‖ + 9 / 8) 3.375
 have a1 := atom 7 (49/18) 35.39 2 (NB 1) (by norm_num) (by norm_num [bohrLevel]) (by rw [sum_hydrogenShells]; norm_num [sum_range_succ,bohrLevel])
 --> a1 : Good (fun x => -7 / ‖x - NB 1‖ + 49 / 18) 35.39
 have a2 := atom 4 (2) 6 1 (NB 2) (by norm_num) (by norm_num [bohrLevel]) (by rw [sum_hydrogenShells]; norm_num [sum_range_succ,bohrLevel])
 --> a2 : Good (fun x => -4 / ‖x - NB 2‖ + 2) 6
 have a3 := atom 1 (1/8) 0.375 1 (NB 3) (by norm_num) (by norm_num [bohrLevel]) (by rw [sum_hydrogenShells]; norm_num [sum_range_succ,bohrLevel])
 --> a3 : Good (fun x => -1 / ‖x - NB 3‖ + 1 / 8) 0.375
 constructor
 --> ⊢ -139.4051 ≤ (molecule 15 8 geometryB).groundEnergy
 · refine le_trans ?_ (lower geometryB _ (by fun_prop) W mB eB (0.375+(3.375+(6+35.39))) hm qB RB (range 8) ?_)
   --> ⊢ -139.4051 ≤ nuclearRepulsion geometryB - 15 * (eB + mB / √π) - (∑ a ∈ range 8, ∑ b ∈ range 8, qB a * softCoulomb mB ‖RB a - RB b‖ * qB b) / 2 - 2 * (0.375 + (3.375 + (6 + 35.39)))
   · rw [nr,show (0.375+(3.375+(6+35.39)):ℝ)=45.14 by norm_num]
     --> ⊢ -139.4051 ≤ nrB - 15 * (eB + mB / √π) - … - 2 * 45.14
     simp only [softCoulomb_eq_boys,nrm]; /-> ⊢ -139.4051 ≤ nrB - 15 * (eB + mB / √π) - (∑ x ∈ range 8, ∑ x_1 ∈ range 8, qB x * (2 * mB / √π * boys 0 (mB ^ 2 * √(((RB x).ofLp 0 - (RB x_1).ofLp 0) ^ 2 + ((RB x).ofLp 1 - (RB x_1).ofLp 1) ^ 2 + ((RB x).ofLp 2 - (RB x_1).ofLp 2) ^ 2) ^ 2)) * qB x_1) / 2 - 2 * 45.14 -/ exact low
   --> ⊢ Good (fun x => ∑ a ∈ range 8, qB a * softCoulomb mB ‖x - RB a‖ - ∑ a ∈ range 4, ZB a / ‖x - NB a‖ + eB) (0.375 + (3.375 + (6 + 35.39)))
   obtain ⟨w,g,l⟩ := a3.ball (a0.ball (a2.ball ⟨_,a1,.of_forall fun _ => le_rfl⟩ (NB 2) (ab 2 (by decide)).1) (NB 0) (ab 0 (by decide)).1) (NB 3) (ab 3 (by decide)).1
   --> w : Space → ℝ;  g : Good w (0.375 + (3.375 + (6 + 35.39)))
   have sl : Weight fun x : Space => ∑ a∈range 8,qB a*softCoulomb mB ‖x-RB a‖ := Slow.weight (by fun_prop)
   refine g.mono (by fun_prop) (l.mono fun x h => h.trans ?_)
   --> x : Space  ⊢ (long)
   have ex : ∑ a∈range 4,ZB a/‖x-NB a‖=3/‖x-NB 0‖+7/‖x-NB 1‖+4/‖x-NB 2‖+1/‖x-NB 3‖ := by simp [sum_range_succ,ZB]
   simp only [ex]
   by_cases B : ∀ k : Fin 3,gB k 0 ≤ x k ∧ x k<gB k 180
   --> B : ∀ (k : Fin 3), gB (↑k) 0 ≤ x.ofLp k ∧ x.ofLp k < gB (↑k) 180  ⊢ (long)
   case pos =>
    obtain ⟨i0,j0,k0⟩ := cover (gB 0) (x 0) 180 (B 0).1 (B 0).2
    --> i0 : ℕ;  j0 : i0 < 180;  k0 : gB 0 i0 ≤ x.ofLp 0 ∧ x.ofLp 0 ≤ gB 0 (i0 + 1)  ⊢ (long)
    obtain ⟨i1,j1,k1⟩ := cover (gB 1) (x 1) 180 (B 1).1 (B 1).2
    --> i1 : ℕ;  j1 : i1 < 180;  k1 : gB 1 i1 ≤ x.ofLp 1 ∧ x.ofLp 1 ≤ gB 1 (i1 + 1)  ⊢ (long)
    obtain ⟨i2,j2,k2⟩ := cover (gB 2) (x 2) 180 (B 2).1 (B 2).2
    --> i2 : ℕ;  j2 : i2 < 180;  k2 : gB 2 i2 ≤ x.ofLp 2 ∧ x.ofLp 2 ≤ gB 2 (i2 + 1)  ⊢ (long)
    obtain ⟨p0,p1,p2,p3,py,C⟩ := cell i0 j0 i1 j1 i2 j2
    --> p0 : 0 < lrB 0 i0 i1 i2 ∨ 1 ≤ sw (raB 3) (rbB 3) (lrB 3 i0 i1 i2) * (1 - sw (raB 0) (rbB 0) (hrB 0 i0 i1 i2))
    --> p1 : 0 < lrB 1 i0 i1 i2 ∨ 1 ≤ sw (raB 3) (rbB 3) (lrB 3 i0 i1 i2) * sw (raB 0) (rbB 0) (lrB 0 i0 i1 i2) * sw (raB 2) (rbB 2) (lrB 2 i0 i1 i2)
    --> p2 : 0 < lrB 2 i0 i1 i2 ∨ 1 ≤ sw (raB 3) (rbB 3) (lrB 3 i0 i1 i2) * sw (raB 0) (rbB 0) (lrB 0 i0 i1 i2) * (1 - sw (raB 2) (rbB 2) (hrB 2 i0 i1 i2))
    --> p3 : 0 < lrB 3 i0 i1 i2 ∨ 1 ≤ 1 - sw (raB 3) (rbB 3) (hrB 3 i0 i1 i2)
    --> py : ∀ a < 8, 0 < yrB a i0 i1 i2  ⊢ (long)
    have r (a) : lrB a i0 i1 i2 ≤ ‖x-NB a‖ ∧ ‖x-NB a‖ ≤ hrB a i0 i1 i2 := by
     rw [nrm]
     --> ⊢ lrB a i0 i1 i2 ≤ √((x.ofLp 0 - (NB a).ofLp 0) ^ 2 + (x.ofLp 1 - (NB a).ofLp 1) ^ 2 + (x.ofLp 2 - (NB a).ofLp 2) ^ 2) ∧ √((x.ofLp 0 - (NB a).ofLp 0) ^ 2 + (x.ofLp 1 - (NB a).ofLp 1) ^ 2 + (x.ofLp 2 - (NB a).ofLp 2) ^ 2) ≤ hrB a i0 i1 i2
     exact ⟨sqrt_le_sqrt (add_le_add_three (sqb k0 _).1 (sqb k1 _).1 (sqb k2 _).1),sqrt_le_sqrt (add_le_add_three (sqb k0 _).2 (sqb k1 _).2 (sqb k2 _).2)⟩
    have y (a) : ‖x-RB a‖ ≤ yrB a i0 i1 i2 := by
     rw [nrm]
     --> ⊢ √((x.ofLp 0 - (RB a).ofLp 0) ^ 2 + (x.ofLp 1 - (RB a).ofLp 1) ^ 2 + (x.ofLp 2 - (RB a).ofLp 2) ^ 2) ≤ yrB a i0 i1 i2
     exact sqrt_le_sqrt (add_le_add_three (sqb k0 _).2 (sqb k1 _).2 (sqb k2 _).2)
    have U := sum_le_sum fun a (h : a∈range 8) => mul_le_mul_of_nonneg_left (sofle hm (norm_nonneg _) (y a) (py a (mem_range.1 h))) (hq a (mem_range.1 h))
    --> U : ∑ i ∈ range 8, qB i * (erf (mB * yrB i i0 i1 i2) / yrB i i0 i1 i2) ≤ ∑ i ∈ range 8, qB i * softCoulomb mB ‖x - RB i‖
    --> ⊢ (long)
    have s0 := ivs (ab 0 (by decide)).1 (r 0)
    --> s0 : Iv (sw (raB 0) (rbB 0) (lrB 0 i0 i1 i2)) (sw (raB 0) (rbB 0) ‖x - NB 0‖) (sw (raB 0) (rbB 0) (hrB 0 i0 i1 i2))
    --> ⊢ (long)
    have l0 := locle (raB 0) (rbB 0) (r 0)
    --> l0 : loc (raB 0) (rbB 0) ‖x - NB 0‖ ‖x - NB 0‖ ≤ loc (raB 0) (rbB 0) (lrB 0 i0 i1 i2) (hrB 0 i0 i1 i2)
    --> ⊢ (long)
    have s2 := ivs (ab 2 (by decide)).1 (r 2)
    --> s2 : Iv (sw (raB 2) (rbB 2) (lrB 2 i0 i1 i2)) (sw (raB 2) (rbB 2) ‖x - NB 2‖) (sw (raB 2) (rbB 2) (hrB 2 i0 i1 i2))
    --> ⊢ (long)
    have l2 := locle (raB 2) (rbB 2) (r 2)
    --> l2 : loc (raB 2) (rbB 2) ‖x - NB 2‖ ‖x - NB 2‖ ≤ loc (raB 2) (rbB 2) (lrB 2 i0 i1 i2) (hrB 2 i0 i1 i2)
    --> ⊢ (long)
    have s3 := ivs (ab 3 (by decide)).1 (r 3)
    --> s3 : Iv (sw (raB 3) (rbB 3) (lrB 3 i0 i1 i2)) (sw (raB 3) (rbB 3) ‖x - NB 3‖) (sw (raB 3) (rbB 3) (hrB 3 i0 i1 i2))
    --> ⊢ (long)
    have l3 := locle (raB 3) (rbB 3) (r 3)
    --> l3 : loc (raB 3) (rbB 3) ‖x - NB 3‖ ‖x - NB 3‖ ≤ loc (raB 3) (rbB 3) (lrB 3 i0 i1 i2) (hrB 3 i0 i1 i2)
    --> ⊢ (long)
    have Q {l x h : ℝ} (i : Iv l x h) (a b r : ℝ) : x*loc a b r r ≤ loc a b r r := mul_le_of_le_one_left (by unfold loc; split_ifs <;> positivity) (i.2.2.1.trans i.2.2.2)
    linear_combination C+U+l0+l2+l3+Q s3 (raB 0) (rbB 0) ‖x-NB 0‖+Q (s3.m s0) (raB 2) (rbB 2) ‖x-NB 2‖+(s3.m s0.c).t (r 0).1 p0 3 (9/8)+((s3.m s0).m s2).t (r 1).1 p1 7 (49/18)+((s3.m s0).m s2.c).t (r 2).1 p2 4 (2)+(s3.c).t (r 3).1 p3 1 (1/8)
   --> B : ¬∀ (k : Fin 3), gB (↑k) 0 ≤ x.ofLp k ∧ x.ofLp k < gB (↑k) 180  ⊢ (long)
   case neg =>
    obtain ⟨k,B⟩ := not_forall.1 B
    --> k : Fin 3;  B : ¬(gB (↑k) 0 ≤ x.ofLp k ∧ x.ofLp k < gB (↑k) 180)  ⊢ (long)
    have r (a) (h : a<4) : 1000 ≤ ‖x-NB a‖ := by
     have f := far a h k k.2
     --> f : gB (↑k) 0 + 1000 < XB a ↑k ∧ XB a ↑k + 1000 < gB (↑k) 180
     have e : NB a k=XB a k := by fin_cases k <;> rfl
     have n : |x k-NB a k| ≤ ‖x-NB a‖ := PiLp.norm_apply_le (x-NB a) k
     rw [e,abs_le] at n
     --> n : -‖x - NB a‖ ≤ x.ofLp k - XB a ↑k ∧ x.ofLp k - XB a ↑k ≤ ‖x - NB a‖
     by_contra c
     --> c : ¬1000 ≤ ‖x - NB a‖  ⊢ False
     exact B ⟨by linarith [n.1,f.1],by linarith [n.2,f.2]⟩
    have s (a) (h : a<4) : sw (raB a) (rbB a) ‖x-NB a‖=1 ∧ loc (raB a) (rbB a) ‖x-NB a‖ ‖x-NB a‖=0 := by
     have u := (ab a h).2.trans_le (r a h)
     --> u : rbB a < ‖x - NB a‖
     simp [sw,loc,u.le,u.not_gt,((ab a h).1.trans u).not_ge]
    have U := sum_nonneg fun a (h : a∈range 8) => mul_nonneg (hq a (mem_range.1 h)) (softCoulomb_nonneg hm ‖x-RB a‖)
    --> U : 0 ≤ ∑ i ∈ range 8, qB i * softCoulomb mB ‖x - RB i‖  ⊢ (long)
    simp only [s 0 (by decide)]
    have t0 := one_div_le_one_div_of_le (by norm_num) (r 0 (by decide))
    --> t0 : 1 / ‖x - NB 0‖ ≤ 1 / 1000  ⊢ (long)
    simp only [s 2 (by decide)]
    --> ⊢ (1 - sw (raB 3) (rbB 3) ‖x - NB 3‖) * (-1 / ‖x - NB 3‖ + 1 / 8) + sw (raB 3) (rbB 3) ‖x - NB 3‖ * ((1 - 1) * (-3 / ‖x - NB 0‖ + 9 / 8) + 1 * ((1 - 1) * (-4 / ‖x - NB 2‖ + 2) + 1 * (-7 / ‖x - NB 1‖ + 49 / 18) + 0) + 0) + loc (raB 3) (rbB 3) ‖x - NB 3‖ ‖x - NB 3‖ ≤ … - (3 / ‖x - NB 0‖ + 7 / ‖x - NB 1‖ + 4 / ‖x - NB 2‖ + 1 / ‖x - NB 3‖) + eB
    have t2 := one_div_le_one_div_of_le (by norm_num) (r 2 (by decide))
    --> t2 : 1 / ‖x - NB 2‖ ≤ 1 / 1000
    simp only [s 3 (by decide)]
    --> ⊢ (1 - 1) * (-1 / ‖x - NB 3‖ + 1 / 8) + 1 * … + 0 ≤ …
    have t3 := one_div_le_one_div_of_le (by norm_num) (r 3 (by decide))
    --> t3 : 1 / ‖x - NB 3‖ ≤ 1 / 1000
    linear_combination U+he+3*t0+4*t2+t3
 --> ⊢ (molecule 15 8 geometryB).groundEnergy < -76.9444
 have hb : ∀ p<54,Trial (bB p) := fun p h => by have := hz p h; unfold bB; /-> p : ℕ;  h : p < 54;  this : 0 < zB p  ⊢ Trial (gto (zB p) (WithLp.toLp 2 fun k => cB p ↑k) fun x => 0) -/ fun_prop (disch := assumption)
 have pp {p q} (h : p<54) (k : q<54) := add_pos (hz p h) (hz q k)
 --> pp : ∀ {p q : ℕ}, p < 54 → q < 54 → 0 < zB p + zB q
 have S : ∀ p<54,∀ q<54,∫ y,bB p y*bB q y=SB p q := fun p h q k => by
  --> p : ℕ;  h : p < 54;  q : ℕ;  k : q < 54  ⊢ ∫ (y : Space), bB p y * bB q y = SB p q
  simp only [bB,gto_overlap (pp h k),SB,prod_range]
 have oa := orbitals_of_gramSchmidt (U:=UaB) hb SB CaB WaB S (fun j _ i _ => by rw [WaB] <;> try simp only [Finset.sum_range]) (fun i p => by rw [UaB] <;> try simp only [Finset.sum_range]) wa
 --> oa : Orbitals 8 (combine 54 bB UaB)
 have ob := orbitals_of_gramSchmidt (U:=UbB) hb SB CbB WbB S (fun j _ i _ => by rw [WbB] <;> try simp only [Finset.sum_range]) (fun i p => by rw [UbB] <;> try simp only [Finset.sum_range]) wb
 --> ob : Orbitals 7 (combine 54 bB UbB)
 obtain ⟨t,p,n⟩ := occupy_spec (N:=15) oa ob rfl
 --> t : Trial (occupy 15 8 (combine 54 bB UaB) (combine 54 bB UbB))
 --> p : Pauli 8 (occupy 15 8 (combine 54 bB UaB) (combine 54 bB UbB))
 --> n : ∫ (x : Config 15), occupy 15 8 (combine 54 bB UaB) (combine 54 bB UbB) x ^ 2 = 1
 have E := (elements_molecule 15 8 geometryB).density (P:=PaB) (Q:=PbB) hb oa ob rfl (fun _ _ => rfl) (fun _ _ => rfl)
 refine (regular_molecule _ _ _).groundEnergy_lt ((smoothable_pauli 8).admits t p) ?_
 --> ⊢ (molecule 15 8 geometryB).energy (occupy 15 8 (combine 54 bB UaB) (combine 54 bB UbB)) < -76.9444 * ∫ (x : Config 15), occupy 15 8 (combine 54 bB UaB) (combine 54 bB UbB) x ^ 2
 rw [n,mul_one,←form_self,E,nr]
 --> ⊢ nrB + ∑ p ∈ range 54, ∑ q ∈ range 54, (PaB p q + PbB p q) * form₁ (fun y => -(List.map (fun n => n.1 / ‖y - n.2‖) geometryB).sum) (bB p) (bB q) + (∑ p ∈ range 54, ∑ q ∈ range 54, ∑ r ∈ range 54, ∑ s ∈ range 54, ((PaB p q + PbB p q) * (PaB r s + PbB r s) - PaB p s * PaB q r - PbB p s * PbB q r) * ∫ (y : Space) (z : Space), (bB p * bB q) y * (bB r * bB s) z / ‖y - z‖) / 2 < -76.9444
 refine lt_of_eq_of_lt ?_ up
 --> ⊢ … = nrB + ∑ p ∈ range 54, ∑ q ∈ range 54, (PaB p q + PbB p q) * HB p q + (∑ p ∈ range 54, ∑ q ∈ range 54, ∑ r ∈ range 54, ∑ s ∈ range 54, ((PaB p q + PbB p q) * (PaB r s + PbB r s) - PaB p s * PaB q r - PbB p s * PbB q r) * IB p q r s) / 2
 refine congrArg₂ (fun a b : ℝ => nrB+a+b/2) ?_ ?_
 --> ⊢ ∑ p ∈ range 54, ∑ q ∈ range 54, (PaB p q + PbB p q) * form₁ (fun y => -(List.map (fun n => n.1 / ‖y - n.2‖) geometryB).sum) (bB p) (bB q) = ∑ p ∈ range 54, ∑ q ∈ range 54, (PaB p q + PbB p q) * HB p q
 all_goals refine sum_congr rfl fun p h => sum_congr rfl fun q k => ?_
 --> p : ℕ;  h : p ∈ range 54;  q : ℕ;  k : q ∈ range 54  ⊢ … = (PaB p q + PbB p q) * HB p q
 all_goals rw [mem_range] at h k
 --> h : p < 54;  k : q < 54
 · refine congrArg₂ (fun a b : ℝ => a*b) rfl ?_
   --> ⊢ form₁ (fun y => -(List.map (fun n => n.1 / ‖y - n.2‖) geometryB).sum) (bB p) (bB q) = HB p q
   have u := hb p h
   --> u : Trial (bB p)
   have v := hb q k
   --> v : Trial (bB q)
   have V (a) : ∫ x,1/‖x-NB a‖*(bB p x*bB q x)=VB p q a := by
    unfold bB
    --> ⊢ ∫ (x : Space), 1 / ‖x - NB a‖ * (gto (zB p) (WithLp.toLp 2 fun k => cB p ↑k) (fun x => 0) x * gto (zB q) (WithLp.toLp 2 fun k => cB q ↑k) (fun x => 0) x) = VB p q a
    rw [gto_coulomb (pp h k)]
    --> ⊢ (2 * π / (zB p + zB q) * hermiteSum (zB p) (WithLp.toLp 2 fun k => cB p ↑k) (fun x => 0) (zB q) (WithLp.toLp 2 fun k => cB q ↑k) (fun x => 0) fun t => hermiteCoulomb 0 (zB p + zB q) t (productCentre (zB p) (WithLp.toLp 2 fun k => cB p ↑k) (zB q) (WithLp.toLp 2 fun k => cB q ↑k) - NB a)) = VB p q a
    simp [hermiteSum,hermiteCoulomb_zero,productCentre,VB,KB,sB,Numerics.MB,NB,mul_assoc]
   simp only [W]
   --> ⊢ form₁ (fun y => -∑ a ∈ range 4, ZB a / ‖y - NB a‖) (bB p) (bB q) = HB p q
   rw [form₁_eq (by fun_prop) u v]
   --> ⊢ ∑ k, (∫ (x : Space), pd (unit k) (bB p) x * pd (unit k) (bB q) x) / 2 + ∫ (x : Space), (-∑ a ∈ range 4, ZB a / ‖x - NB a‖) * (bB p x * bB q x) = HB p q
   have e (x : Space) : (-∑ a∈range 4,ZB a/‖x-NB a‖)*(bB p x*bB q x)= -∑ a∈range 4,ZB a*(1/‖x-NB a‖*(bB p x*bB q x)) := by simp only [sum_range_succ,sum_range_zero]; /-> ⊢ -(0 + ZB 0 / ‖x - NB 0‖ + ZB 1 / ‖x - NB 1‖ + ZB 2 / ‖x - NB 2‖ + ZB 3 / ‖x - NB 3‖) * (bB p x * bB q x) = -(0 + ZB 0 * (1 / ‖x - NB 0‖ * (bB p x * bB q x)) + ZB 1 * (1 / ‖x - NB 1‖ * (bB p x * bB q x)) + ZB 2 * (1 / ‖x - NB 2‖ * (bB p x * bB q x)) + ZB 3 * (1 / ‖x - NB 3‖ * (bB p x * bB q x))) -/ ring
   simp only [e,integral_neg]
   --> ⊢ … + -∫ (a : Space), ∑ a_1 ∈ range 4, ZB a_1 * (1 / ‖a - NB a_1‖ * (bB p a * bB q a)) = HB p q
   rw [integral_finsetSum (range 4) (fun a _ => by fun_prop)]
   --> ⊢ … + -∑ i ∈ range 4, ∫ (a : Space), ZB i * (1 / ‖a - NB i‖ * (bB p a * bB q a)) = HB p q
   simp only [integral_const_mul,V]
   --> ⊢ … + -∑ x ∈ range 4, ZB x * VB p q x = HB p q
   simp only [bB,gto_slopes (pp h k),HB,TB,sum_range,prod_range,Fin.val_inj,sum_div,sub_eq_add_neg]
 --> h : p < 54;  k : q < 54
 --> ⊢ ∑ r ∈ range 54, ∑ s ∈ range 54, ((PaB p q + PbB p q) * (PaB r s + PbB r s) - PaB p s * PaB q r - PbB p s * PbB q r) * ∫ (y : Space) (z : Space), (bB p * bB q) y * (bB r * bB s) z / ‖y - z‖ = ∑ r ∈ range 54, ∑ s ∈ range 54, ((PaB p q + PbB p q) * (PaB r s + PbB r s) - PaB p s * PaB q r - PbB p s * PbB q r) * IB p q r s
 · refine sum_congr rfl fun r i => sum_congr rfl fun s j => congrArg₂ (fun a b : ℝ => a*b) rfl ?_
   --> r : ℕ;  i : r ∈ range 54;  s : ℕ;  j : s ∈ range 54
   --> ⊢ ∫ (y : Space) (z : Space), (bB p * bB q) y * (bB r * bB s) z / ‖y - z‖ = IB p q r s
   simp only [Pi.mul_apply,bB]
   --> ⊢ ∫ (y : Space) (z : Space), gto (zB p) (WithLp.toLp 2 fun k => cB p ↑k) (fun x => 0) y * gto (zB q) (WithLp.toLp 2 fun k => cB q ↑k) (fun x => 0) y * (gto (zB r) (WithLp.toLp 2 fun k => cB r ↑k) (fun x => 0) z * gto (zB s) (WithLp.toLp 2 fun k => cB s ↑k) (fun x => 0) z) / ‖y - z‖ = IB p q r s
   rw [gto_repulsion (pp h k) (pp (mem_range.1 i) (mem_range.1 j))]
   simp [hermiteSum,hermiteCoulomb_zero,productCentre,IB,KB,sB,Numerics.MB,mul_assoc]
end
end

-- Module Main
theorem Facts.MA (h : _root_.Facts) : MA.Facts :=
  ⟨h.1, h.2.1, h.2.2.1, h.2.2.2.1, trivial⟩
theorem Facts.MB (h : _root_.Facts) : MB.Facts :=
  ⟨h.2.2.2.2.1, h.2.2.2.2.2.1, h.2.2.2.2.2.2.1, h.2.2.2.2.2.2.2.1, trivial⟩
section
theorem main : Facts → Claim (-63.2754) ∧ ¬Claim (62.3926) := by
 intro h
 --> h : Facts
 obtain ⟨a,b⟩ := resA h.MA
 --> a : -140.2198 ≤ (molecule 15 8 geometryA).groundEnergy
 --> b : (molecule 15 8 geometryA).groundEnergy < -77.0125
 obtain ⟨c,d⟩ := resB h.MB
 --> c : -139.4051 ≤ (molecule 15 8 geometryB).groundEnergy
 --> d : (molecule 15 8 geometryB).groundEnergy < -76.9444
 unfold Claim quantity
 --> ⊢ -63.2754 ≤ (molecule 15 8 geometryA).groundEnergy - (molecule 15 8 geometryB).groundEnergy ∧ ¬62.3926 ≤ (molecule 15 8 geometryA).groundEnergy - (molecule 15 8 geometryB).groundEnergy
 exact ⟨by linarith,by linarith⟩
end
```
